# One negative kaon, one antiproton and three deuterons: contact: bounds proved in Lean

## Problem

I want rigorous lower and upper bounds on the contact density, the mean of δ³(r) in bohr⁻³, where r is the separation of the antiproton and any one deuteron, in the ground state of one negative kaon, one antiproton and three deuterons. The Hamiltonian is the nonrelativistic Coulomb one for point charges, with no other interaction. All the particles move, and the Lean file below gives their masses in electron masses. Each deuteron is a boson of spin 1. Any total spin is allowed: the file shares identical particles evenly among their spin projections, which loses no energy level.

## Result

The exact value is between 0 and 1637997447.1.

## The claim in Lean 4

```lean
import Mathlib

open MeasureTheory

abbrev Space := EuclideanSpace ℝ (Fin 3)

/-- `N` quantum particles: their masses, their potential energy, and a condition on their wave function. -/
structure Particles (N : ℕ) where
  mass : Fin N → ℝ
  potential : (Fin N → Space) → ℝ
  Allowed : ((Fin N → Space) → ℝ) → Prop

def Particles.IsState {N : ℕ} (S : Particles N) (ψ : (Fin N → Space) → ℝ) : Prop :=
  ContDiff ℝ (⊤ : ℕ∞) ψ ∧ HasCompactSupport ψ ∧ S.Allowed ψ ∧ ∫ x, ψ x ^ 2 = 1

noncomputable def kinetic {N : ℕ} (mass : Fin N → ℝ) (ψ : (Fin N → Space) → ℝ)
    (x : Fin N → Space) : ℝ :=
  ∑ i, ∑ k, fderiv ℝ ψ x (Pi.single i (EuclideanSpace.single k 1)) ^ 2 / (2 * mass i)

noncomputable def Particles.energy {N : ℕ} (S : Particles N) (ψ : (Fin N → Space) → ℝ) : ℝ :=
  ∫ x, (kinetic S.mass ψ x + S.potential x * ψ x ^ 2)

noncomputable def Particles.groundEnergy {N : ℕ} (S : Particles N) : ℝ :=
  sInf (S.energy '' {ψ | S.IsState ψ})

/-- The Pauli principle for electrons, of which the first `up` have spin up and the rest spin down. -/
def Pauli {N : ℕ} (up : ℕ) (ψ : (Fin N → Space) → ℝ) : Prop :=
  ∀ i j : Fin N, i ≠ j → (i.val < up ↔ j.val < up) → ∀ x, ψ (x ∘ Equiv.swap i j) = -ψ x

/-- The Coulomb energy of electrons at `x`, among nuclei given as (charge, position). -/
noncomputable def coulomb {N : ℕ} (nuclei : List (ℝ × Space)) (x : Fin N → Space) : ℝ :=
  ∑ i, ((∑ j ∈ Finset.Iio i, 1 / ‖x i - x j‖) - (nuclei.map fun n => n.1 / ‖x i - n.2‖).sum)

/-- The Coulomb repulsion of the nuclei, with each pair counted once. -/
noncomputable def nuclearRepulsion : List (ℝ × Space) → ℝ
  | [] => 0
  | n :: rest => (rest.map fun m => n.1 * m.1 / ‖n.2 - m.2‖).sum + nuclearRepulsion rest

/-- `N` electrons, `up` of them with spin up, among fixed nuclei. -/
noncomputable def molecule (N up : ℕ) (nuclei : List (ℝ × Space)) : Particles N where
  mass _ := 1
  potential x := coulomb nuclei x + nuclearRepulsion nuclei
  Allowed := Pauli up

/-- The same particles, with a further condition on their wave function. -/
def Particles.restrict {N : ℕ} (S : Particles N) (P : ((Fin N → Space) → ℝ) → Prop) : Particles N :=
  { S with Allowed := fun ψ => S.Allowed ψ ∧ P ψ }

/-- The same particles, with `V` added to their potential energy. -/
def Particles.perturb {N : ℕ} (S : Particles N) (V : (Fin N → Space) → ℝ) : Particles N :=
  { S with potential := fun x => S.potential x + V x }

/-- The energy levels, by the min-max principle. They are counted from 0, with multiplicity. -/
noncomputable def Particles.level {N : ℕ} (S : Particles N) (k : ℕ) : ℝ :=
  sInf {E | ∃ ψ : Fin (k + 1) → (Fin N → Space) → ℝ, ∀ c : Fin (k + 1) → ℝ, ∑ a, c a ^ 2 = 1 →
    S.IsState (∑ a, c a • ψ a) ∧ S.energy (∑ a, c a • ψ a) ≤ E}

noncomputable def mean {N : ℕ} (f ψ : (Fin N → Space) → ℝ) : ℝ :=
  ∫ x, f x * ψ x ^ 2

/-- The value of `A` in the ground state, or its least value if there are several: the lower limit of
`A ψ` as the energy of `ψ` tends to the lowest. -/
noncomputable def Particles.groundValue {N : ℕ} (S : Particles N) (A : ((Fin N → Space) → ℝ) → ℝ) : ℝ :=
  sSup {a | ∃ ε > 0, ∀ ψ, S.IsState ψ → S.energy ψ ≤ S.groundEnergy + ε → a ≤ A ψ}

/-- Moving point charges, among any fixed nuclei. Particles with the same label are identical and have
the same spin projection. They are bosons if that label is in `bosons`, and otherwise fermions. -/
noncomputable def moving (N : ℕ) (mass charge : Fin N → ℝ) (label : Fin N → ℕ) (bosons : List ℕ)
    (fixed : List (ℝ × Space)) : Particles N where
  mass := mass
  potential x := (∑ i, ((∑ j ∈ Finset.Iio i, charge i * charge j / ‖x i - x j‖) +
    (fixed.map fun n => charge i * n.1 / ‖x i - n.2‖).sum)) + nuclearRepulsion fixed
  Allowed ψ := ∀ i j, i ≠ j → label i = label j →
    ∀ x, ψ (x ∘ Equiv.swap i j) = if label i ∈ bosons then ψ x else -ψ x

/-- The mean of δ³(xᵢ - xⱼ) in the ground state, as the limit of ever narrower normalised Gaussians. -/
noncomputable def Particles.pairContact {N : ℕ} (S : Particles N) (i j : Fin N) : ℝ :=
  Filter.limsup (fun a : ℝ => S.groundValue (mean fun x =>
    Real.sqrt (a / Real.pi) ^ 3 * Real.exp (-a * ‖x i - x j‖ ^ 2))) Filter.atTop

noncomputable def particles : Particles 5 :=
  moving 5
    (mass := ![966.1, 1836.15267, 3670.48297, 3670.48297, 3670.48297])
    (charge := ![-1, -1, 1, 1, 1])
    (label := ![0, 1, 2, 3, 4])
    (bosons := []) (fixed := [])

noncomputable def quantity : ℝ :=
  particles.pairContact 1 4

def Claim (bound : ℝ) : Prop :=
  bound ≤ quantity
```

## Numerical facts

These assertions were checked in ball arithmetic. The proof assumes them, as the proposition `Facts` about exact real numbers, with their definitions in the namespace `Numerics`. A body of `...` stands for an array in the certificate.

```python
bits = 8000
def zln(i: Nat) -> Nat: ...
def zco(i: Nat, m: Nat) -> Real: ...
def zex(i: Nat, m: Nat, v: Nat) -> Nat: ...

def zlev(n: Nat) -> Nat: ...
def zlast(n: Nat) -> Nat: ...
def zdg(i: Nat, v: Nat) -> Nat: ...
def zcode(n: Nat) -> Nat: ...
def zde(n: Nat, k: Nat) -> Nat: ...
def znd(n: Nat, v: Nat) -> Nat: ...
def zsl(n: Nat, k: Nat) -> Real: ...
def zpar(k: Nat) -> Nat: ...
def zroot(t: Nat) -> Nat: ...
def zbase(t: Nat) -> Nat: ...
def zst(t: Nat, v: Nat) -> Nat: ...
def zcl(t: Nat, i: Nat, j: Nat, k: Nat, l: Nat) -> Real: ...
def zll(a: Nat, i: Nat, l: Nat) -> Real: ...
def zlo(c: Nat) -> Nat: ...
zNN = zpar(0)
zNR = zpar(1)
zNG = zpar(2)
zNC = zpar(3)
zN = zpar(4)
zCL = zpar(5)
def zop(n: Nat) -> Nat:
    return zcode(n) % 8
def zl(n: Nat) -> Nat:
    return zcode(n) // 8 % 1073741824
def zr(n: Nat) -> Nat:
    return zcode(n) // 8 // 1073741824
def zq(n: Nat, s: Nat) -> Nat:
    return zr(n) // 4 ** s % 4
@table(zNN)
def zS(n: Nat) -> Real:
    return sum(zsl(n, k) for k in range(8))
def zR(x: Real, y: Real, z: Real, v: Nat) -> Real:
    return x if v == 0 else y if v == 1 else z if v == 2 else 0
def zF(x: Real, y: Real, z: Real, k: Nat) -> Real:
    return zR(x, y, z, k) if k < 3 else 1 + zR(x, y, z, k - 3)
def zM(x: Real, y: Real, z: Real, n: Nat, m: Nat) -> Real:
    return zS(n) / zS(m) * prod(zF(x, y, z, k) ** (zde(n, k) - zde(m, k)) for k in range(7))
def zLf(x: Real, y: Real, z: Real, n: Nat) -> Real:
    return sum(zco(zl(n), m) * prod(real(zex(zl(n), m, s) ** zq(n, s + 3)) * (1 + zR(x, y, z, zq(n, s))) ** (zdg(zl(n), s) - zex(zl(n), m, s)) for s in range(3)) for m in range(zln(zl(n))))
def zStep(x: Real, y: Real, z: Real, n: Nat, a: Real, b: Real) -> Real:
    return real(zl(n)) if zop(n) == 0 else -real(zl(n)) if zop(n) == 1 else zR(x, y, z, zl(n)) if zop(n) == 2 else 1 if zop(n) < 5 else zM(x, y, z, n, zl(n)) * a + zM(x, y, z, n, zr(n)) * b if zop(n) == 5 else a * b if zop(n) == 6 else zLf(x, y, z, n)
def zNum(x: Real, y: Real, z: Real, lo: Nat, hi: Nat) -> Real:
    @table(hi + 1 - lo)
    def lay0(m: Nat) -> Real:
        return 0 if 0 < zlev(lo + m) or zlast(lo + m) < 0 else 0 if zlev(lo + m) < 0 else zStep(x, y, z, lo + m, 0, 0) if zop(lo + m) == 5 or zop(lo + m) == 6 else zStep(x, y, z, lo + m, 0, 0)
    @table(hi + 1 - lo)
    def lay1(m: Nat) -> Real:
        return 0 if 1 < zlev(lo + m) or zlast(lo + m) < 1 else lay0(m) if zlev(lo + m) < 1 else zStep(x, y, z, lo + m, lay0(zl(lo + m) - lo), lay0(zr(lo + m) - lo)) if zop(lo + m) == 5 or zop(lo + m) == 6 else zStep(x, y, z, lo + m, 0, 0)
    @table(hi + 1 - lo)
    def lay2(m: Nat) -> Real:
        return 0 if 2 < zlev(lo + m) or zlast(lo + m) < 2 else lay1(m) if zlev(lo + m) < 2 else zStep(x, y, z, lo + m, lay1(zl(lo + m) - lo), lay1(zr(lo + m) - lo)) if zop(lo + m) == 5 or zop(lo + m) == 6 else zStep(x, y, z, lo + m, 0, 0)
    @table(hi + 1 - lo)
    def lay3(m: Nat) -> Real:
        return 0 if 3 < zlev(lo + m) or zlast(lo + m) < 3 else lay2(m) if zlev(lo + m) < 3 else zStep(x, y, z, lo + m, lay2(zl(lo + m) - lo), lay2(zr(lo + m) - lo)) if zop(lo + m) == 5 or zop(lo + m) == 6 else zStep(x, y, z, lo + m, 0, 0)
    @table(hi + 1 - lo)
    def lay4(m: Nat) -> Real:
        return 0 if 4 < zlev(lo + m) or zlast(lo + m) < 4 else lay3(m) if zlev(lo + m) < 4 else zStep(x, y, z, lo + m, lay3(zl(lo + m) - lo), lay3(zr(lo + m) - lo)) if zop(lo + m) == 5 or zop(lo + m) == 6 else zStep(x, y, z, lo + m, 0, 0)
    … (92 more lines like those above)
        return 0 if 35 < zlev(lo + m) or zlast(lo + m) < 35 else lay34(m) if zlev(lo + m) < 35 else zStep(x, y, z, lo + m, lay34(zl(lo + m) - lo), lay34(zr(lo + m) - lo)) if zop(lo + m) == 5 or zop(lo + m) == 6 else zStep(x, y, z, lo + m, 0, 0)
    return lay35(hi - lo)
def zde0(n: Nat, k: Nat) -> Nat:
    return 0 if zop(n) < 3 else (1 if k == zl(n) else 0) if zop(n) == 3 else (1 if k == zl(n) + 3 else 0) if zop(n) == 4 else max(zde(zl(n), k), zde(zr(n), k)) if zop(n) == 5 else zde(zl(n), k) + zde(zr(n), k) if zop(n) == 6 else sum(zdg(zl(n), s) if k == zq(n, s) + 3 else 0 for s in range(3))
def zmd(n: Nat, m: Nat, v: Nat) -> Nat:
    return sum((zde(n, k) - zde(m, k)) * (1 if (k if k < 3 else k - 3) == v else 0) for k in range(7)) + znd(m, v)
def znd0(n: Nat, v: Nat) -> Nat:
    return (1 if zl(n) == v else 0) if zop(n) == 2 else 0 if zop(n) < 5 else max(zmd(n, zl(n), v), zmd(n, zr(n), v)) if zop(n) == 5 else znd(zl(n), v) + znd(zr(n), v) if zop(n) == 6 else sum(zdg(zl(n), s) * (1 if zq(n, s) == v else 0) for s in range(3))
assert all(0 < zS(n) and (zop(n) == 5 or zS(n) == (real(zr(n)) if zop(n) < 2 else zS(zl(n)) * zS(zr(n)) if zop(n) == 6 else 1)) and all(zde(n, k) == zde0(n, k) for k in range(7)) and all(znd(n, v) == znd0(n, v) for v in range(3)) and (zop(n) < 7 or all(zex(zl(n), m, s) <= zdg(zl(n), s) for m in range(zln(zl(n))) for s in range(3))) for n in range(zNN))
assert all(zroot(t) < zNN and zbase(t) <= zroot(t) and (zlev(zroot(t)) < 36 and 36 <= zlast(zroot(t)) + 1) and all(znd(zroot(t), v) < zNG and zst(t, v) + zNC < zNG for v in range(3)) and all(n < zbase(t) or zop(n) < 5 or zop(n) == 7 or (zbase(t) <= zl(n) and zl(n) < n and zbase(t) <= zr(n) and zr(n) < n and zlev(zl(n)) < zlev(n) and zlev(zr(n)) < zlev(n) and zlev(n) <= zlast(zl(n)) + 1 and zlev(n) <= zlast(zr(n)) + 1) for n in range(zroot(t) + 1)) for t in range(zNR))
@table(zNR, zNC + 1, zNC + 1, zNC + 1)
def zC(t: Nat, i: Nat, j: Nat, k: Nat) -> Real:
    return sum(zcl(t, i, j, k, l) for l in range(zpar(6)))
@table(zNR, 2 * zN, zNC + 1, zNC + 1)
def zC1(t: Nat, a: Nat, j: Nat, k: Nat) -> Real:
    return sum(zC(t, i, j, k) * real(a) ** i for i in range(zNC + 1))
@table(zNR, 2 * zN, 2 * zN, zNC + 1)
def zC2(t: Nat, a: Nat, b: Nat, k: Nat) -> Real:
    return sum(zC1(t, a, j, k) * real(b) ** j for j in range(zNC + 1))
def zC3(t: Nat, a: Nat, b: Nat, c: Nat) -> Real:
    return sum(zC2(t, a, b, k) * real(c) ** k for k in range(zNC + 1))
assert all(zNum(real(a), real(b), real(c), zbase(t), zroot(t)) == real(a) ** zst(t, 0) * real(b) ** zst(t, 1) * real(c) ** zst(t, 2) * zC3(t, a, b, c) for a in range(zNG) for b in range(zNG) for c in range(zNG) for t in range(zNR))
assert all(t < 4 or all(0 <= zC(t, i, j, k) for i in range(zNC + 1) for j in range(zNC + 1) for k in range(zNC + 1)) for t in range(zNR))
@table(zN, zN)
def zL(a: Nat, i: Nat) -> Real:
    return sum(zll(a, i, l) for l in range(8))
assert all(sum(zL(a, i) * real(i) ** b for i in range(zN)) == (zL(0, 0) if a == b else 0) for a in range(zN) for b in range(zN))
assert 0 < zL(0, 0) and 2 * zNC + 0 < zN and zlo(0) == 0 and 0 < zCL and 0 < zlo(zCL)
@table(zCL, zN, zN)
def zMob(c: Nat, e: Nat, i: Nat) -> Real:
    return sum((real(zlo(c + 1)) ** a * real(zlo(c)) ** (i - a) * choose(i, a)) * (real(64 if c + 1 < zCL else 0) ** b * real(64) ** (zN - 1 - i - b) * choose(zN - 1 - i, b)) if a + b == e else 0 for a in range(i + 1) for b in range(zN - 1 - i + 1))
@table(zCL, zN, zN)
def zB(c: Nat, e: Nat, i: Nat) -> Real:
    return sum(zMob(c, e, a) * zL(a, i) for a in range(zN))
@table(zN, zN, zN, 4)
def zV(i: Nat, j: Nat, k: Nat, t: Nat) -> Real:
    return real(i + j + k) ** 0 * zC3(t, i + j, i + k, j + k)
@table(zN, zCL, 4, zN, zN)
def zV1(e: Nat, c: Nat, t: Nat, j: Nat, k: Nat) -> Real:
    return sum(zB(c, e, i) * zV(i, j, k, t) for i in range(zN))
def zBad(e: Nat, c: Nat, t: Nat, f: Nat, d: Nat) -> Nat:
    @table(zN)
    def row(k: Nat) -> Real:
        return sum(zB(d, f, j) * zV1(e, c, t, j, k) for j in range(zN))
    return sum(0 if 0 <= sum(zB(h, g, k) * row(k) for k in range(zN)) else 1 for g in range(zN) for h in range(zCL))
assert all(zBad(e, c, t, f, d) == 0 for e in range(zN) for c in range(zCL) for t in range(4) for f in range(zN) for d in range(zCL))

# Left out here: 2 repetitive lines, which define zlit.

def zrt(c: Nat) -> Nat:
    return (((((2096 if c < 1 else 4149) if c < 2 else (6202 if c < 3 else (8176 if c < 4 else 8177))) if c < 5 else ((8192 if c < 6 else (8193 if c < 7 else 8194)) if c < 8 else (8195 if c < 9 else (8196 if c < 10 else 8210)))) if c < 11 else (((8230 if c < 12 else (8231 if c < 13 else 8232)) if c < 14 else (8233 if c < 15 else (8248 if c < 16 else 8269))) if c < 17 else ((8270 if c < 18 else (8271 if c < 19 else 8272)) if c < 20 else (8273 if c < 21 else (8288 if c < 22 else 8289))))) if c < 23 else ((((8290 if c < 24 else (8291 if c < 25 else 8292)) if c < 26 else (8307 if c < 27 else (8328 if c < 28 else 8329))) if c < 29 else ((8330 if c < 30 else (8331 if c < 31 else 8332)) if c < 32 else (8349 if c < 33 else (8350 if c < 34 else 8351)))) if c < 35 else (((8352 if c < 36 else (8353 if c < 37 else 8354)) if c < 38 else (8355 if c < 39 else (8371 if c < 40 else 8393))) if c < 41 else ((8394 if c < 42 else (8395 if c < 43 else 8396)) if c < 44 else (8397 if c < 45 else (8398 if c < 46 else 8399))))))
assert zNN <= 8400 and zNR == 47 and all(zroot(t) == zrt(t) for t in range(47))
assert all(all(zcode(100 * c + j) < 9223372036854775808 for j in range(100)) and sum(real(zcode(100 * c + j)) * real(9223372036854775808) ** j for j in range(100)) == zlit(c) for c in range(84))

assert 3 * (zco(896, 0) + zco(899, 0) + zco(908, 0)) + zco(917, 0) < 3 * (1 / 1836.15267 + 1 / 3670.48297) ** 2 * zco(69, 0) * (2 * pi * 1637997447 - 1)
assert zln(896) == 1 and zln(899) == 1 and zln(908) == 1 and zln(917) == 1 and zln(69) == 1
```

The certificate's arrays, by value or by size: zln: 920; zco: 920 × 90; zex: 920 × 90 × 3; zdg: 920 × 3; zcode: 8400; zde: 8400 × 7; znd: 8400 × 3; zsl: 8400 × 8; zpar = [8400, 47, 29, 26, 53, 7, 6]; zroot: 47; zbase: 47; zst: 47 × 3; zcl: 47 × 27 × 27 × 27 × 6; zll: 53 × 53 × 8; zlo = [0, 4, 16, 48, 128, 320, 1000, 2000]; zlev: 8400; zlast: 8400.

## Proof

Comments that start with `-->` or `/->` are Lean's own output: what is new in the first goal and its hypotheses before the next tactic, apart from very long entries. In them, … is a subterm that hasn't changed since that goal or hypothesis was last shown.

```lean
-- Left out here: 829 repetitive declarations (Config, unit, unitOf, …, I).
section
noncomputable section
namespace Z
open QM MeasureTheory Filter Topology
def mi (i:I) : ℝ := (particles.mass i)⁻¹
lemma mass_pos (i:I) : 0<particles.mass i := by fin_cases i <;> norm_num [particles,moving]
lemma mi_pos (i:I) : 0 < mi i := inv_pos.2 (mass_pos i)
def T (f:X→ℝ) (x:X) : ℝ := -∑ a:I×Fin 3, mi a.1 * pd (unitOf a.1 a.2) (pd (unitOf a.1 a.2) f) x
@[fun_prop] lemma testT {f:X→ℝ} (h:Test f) : Test (T f) := by unfold T; /-> ⊢ Test fun x => -∑ a, mi a.1 * pd (unitOf a.1 a.2) (pd (unitOf a.1 a.2) f) x -/ fun_prop
section
open SchwartzMap LineDeriv FourierTransform
lemma solveC {E ι:Type} [Fintype ι] [NormedAddCommGroup E] [InnerProductSpace ℝ E] [FiniteDimensional ℝ E] [MeasurableSpace E] [BorelSpace E]
    (v:ι→E) (m:ι→ℝ) (hm:∀ i,0 ≤ m i) (f:𝓢(E,ℂ)) : ∃ s:𝓢(E,ℂ), s - ∑ i, (m i:ℂ) • ∂_{v i} (∂_{v i} s) = f := by
  let L : E →L[ℝ] EuclideanSpace ℝ ι := (EuclideanSpace.equiv ι ℝ).symm.toContinuousLinearMap.comp (.pi fun i => (2*Real.pi*√(m i)) • innerSL ℝ (v i))
  have hg : (fun x => (1+‖L x‖^2)^(-1:ℝ)).HasTemperateGrowth := (Function.hasTemperateGrowth_one_add_norm_sq_rpow _ _).comp L.hasTemperateGrowth
  obtain ⟨s,hs⟩ : ∃ s:𝓢(E,ℂ), 𝓕 s = smulLeftCLM ℂ (fun x => (1+‖L x‖^2)^(-1:ℝ)) (𝓕 f) := ⟨𝓕⁻ _,fourier_fourierInv_eq _⟩
  use s
  --> ⊢ s - ∑ i, ↑(m i) • ∂_{v i} (∂_{v i} s) = f
  apply (fourierCLE ℂ 𝓢(E,ℂ)).injective
  --> ⊢ (fourierCLE ℂ 𝓢(E, ℂ)) (s - ∑ i, ↑(m i) • ∂_{v i} (∂_{v i} s)) = (fourierCLE ℂ 𝓢(E, ℂ)) f
  simp only [map_sub,map_sum,map_smul]
  --> ⊢ (fourierCLE ℂ 𝓢(E, ℂ)) s - ∑ x, ↑(m x) • (fourierCLE ℂ 𝓢(E, ℂ)) (∂_{v x} (∂_{v x} s)) = (fourierCLE ℂ 𝓢(E, ℂ)) f
  ext x
  --> x : E  ⊢ ((fourierCLE ℂ 𝓢(E, ℂ)) s - …) x = ((fourierCLE ℂ 𝓢(E, ℂ)) f) x
  have d (g:𝓢(E,ℂ)) (v:E) : 𝓕 (∂_{v} g) x = 2*Real.pi*Complex.I*(inner ℝ x v:ℝ)*𝓕 g x := by
    have : (fun x:E => inner ℝ x v).HasTemperateGrowth := by fun_prop
    rw [fourier_lineDerivOp_eq]; /-> ⊢ ((2 * ↑Real.pi * Complex.I) • (smulLeftCLM ℂ fun x => inner ℝ x v) (𝓕 g)) x = … -/ simp [this,mul_assoc]
  --> d : ∀ (g : 𝓢(E, ℂ)) (v : E), (𝓕 (∂_{v} g)) x = 2 * ↑Real.pi * Complex.I * ↑(inner ℝ x v) * (𝓕 g) x
  have e : 𝓕 f x = (1+‖L x‖^2) • 𝓕 s x := by
    rw [hs,smulLeftCLM_apply_apply hg,Real.rpow_neg_one,smul_inv_smul₀ (by positivity)]
  have n : ‖L x‖^2 = ∑ i, 2^2*Real.pi^2*m i*inner ℝ x (v i)^2 := by
    rw [EuclideanSpace.real_norm_sq_eq]; /-> ⊢ ∑ i, (L x).ofLp i ^ 2 = ∑ i, 2 ^ 2 * Real.pi ^ 2 * m i * inner ℝ x (v i) ^ 2 -/ simp [L,mul_pow,hm,real_inner_comm]
  simp [d,e,n,add_mul,Finset.sum_mul,sub_eq_add_neg]
  --> ⊢ -∑ x_1, ↑(m x_1) * (2 * ↑Real.pi * Complex.I * ↑(inner ℝ x (v x_1)) * (2 * ↑Real.pi * Complex.I * ↑(inner ℝ x (v x_1)) * (𝓕 s) x)) = ∑ i, 2 ^ 2 * ↑Real.pi ^ 2 * ↑(m i) * ↑(inner ℝ x (v i)) ^ 2 * (𝓕 s) x
  rw [←Finset.sum_neg_distrib]; congr 1; ext i; ring_nf; /-> i : ι  ⊢ -(↑(m i) * ↑Real.pi ^ 2 * Complex.I ^ 2 * ↑(inner ℝ x (v i)) ^ 2 * (𝓕 s) x * 4) = ↑(m i) * ↑Real.pi ^ 2 * ↑(inner ℝ x (v i)) ^ 2 * (𝓕 s) x * 4 -/ simp
lemma solveR {f:X→ℝ} (hf:Test f) {l:ℝ} (hl:0<l) : ∃ s:𝓢(X,ℝ), ∀ x, T s x+l*s x=f x := by
  let L := toEuclidean (E:=X)
  obtain ⟨s,hs⟩ := solveC (fun a:I×Fin 3 => L (unitOf a.1 a.2)) (fun a => l⁻¹*mi a.1) (fun a => by have := mi_pos a.1; /-> a : I × Fin 3;  this : 0 < mi a.1  ⊢ 0 ≤ l⁻¹ * mi a.1 -/ positivity)
    (compCLMOfContinuousLinearEquiv ℝ L.symm ((hf.compact.toSchwartzMap hf.smooth).postcompCLM Complex.ofRealCLM))
  --> s : 𝓢(EuclideanSpace ℝ (Fin (Module.finrank ℝ X)), ℂ)
  --> hs : s - ∑ i, ↑(l⁻¹ * mi i.1) • ∂_{L (unitOf i.1 i.2)} (∂_{L (unitOf i.1 i.2)} s) = (compCLMOfContinuousLinearEquiv ℝ L.symm) ((postcompCLM Complex.ofRealCLM) (⋯.toSchwartzMap ⋯))
  let R := fun s:𝓢(_,ℂ) => compCLMOfContinuousLinearEquiv ℝ L (s.postcompCLM Complex.reCLM)
  have r (s x) : R s x = (s (L x)).re := rfl
  have d (s v) : pd v (R s) = R (∂_{L v} s) := by
    ext x
    --> x : X  ⊢ pd v (⇑(R s)) x = (R (∂_{L v} s)) x
    exact congrArg (· v) (Complex.reCLM.hasFDerivAt.comp x (s.differentiableAt.hasFDerivAt.comp x L.hasFDerivAt)).fderiv
  --> d : ∀ (s : 𝓢(EuclideanSpace ℝ (Fin (Module.finrank ℝ X)), ℂ)) (v : X), pd v ⇑(R s) = ⇑(R (∂_{L v} s))
  refine ⟨l⁻¹ • R s,fun x => ?_⟩
  --> x : X  ⊢ T (⇑(l⁻¹ • R s)) x + l * (l⁻¹ • R s) x = f x
  have h := congrArg (fun s:𝓢(_,ℂ) => (s (L x)).re) hs
  --> h : ((s - ∑ i, ↑(l⁻¹ * mi i.1) • ∂_{L (unitOf i.1 i.2)} (∂_{L (unitOf i.1 i.2)} s)) (L x)).re = (((compCLMOfContinuousLinearEquiv ℝ L.symm) ((postcompCLM Complex.ofRealCLM) (⋯.toSchwartzMap ⋯))) (L x)).re
  have c (s:𝓢(X,ℝ)) (v) : pd v ⇑(l⁻¹ • s) = fun x => l⁻¹*pd v s x := funext fun x => pd_const_mul _
  simp only [T,c,pd_const_mul,d]
  --> ⊢ -∑ x_1, mi x_1.1 * (l⁻¹ * (R (∂_{L (unitOf x_1.1 x_1.2)} (∂_{L (unitOf x_1.1 x_1.2)} s))) x) + l * (l⁻¹ • R s) x = f x
  simp [-Complex.ofReal_mul] at h
  --> h : (s (L x)).re - ∑ x_1, l⁻¹ * mi x_1.1 * ((∂_{L (unitOf x_1.1 x_1.2)} (∂_{L (unitOf x_1.1 x_1.2)} s)) (L x)).re = f x
  simp [r,hl.ne',←h]; rw [neg_add_eq_sub]; congr 2; ext a; /-> a : I × Fin 3  ⊢ mi a.1 * (l⁻¹ * ((∂_{L (unitOf a.1 a.2)} (∂_{L (unitOf a.1 a.2)} s)) (L x)).re) = l⁻¹ * mi a.1 * ((∂_{L (unitOf a.1 a.2)} (∂_{L (unitOf a.1 a.2)} s)) (L x)).re -/ ring
lemma rapidS (s:𝓢(X,ℝ)) : Rapid s := ⟨s.continuous.measurable,fun n => ⟨_,fun x => by
  --> ⊢ (1 + ‖x‖) ^ n * |s x| ≤ ?m.35 n
  simpa using one_add_le_sup_seminorm_apply (𝕜:=ℝ) (m:=(n,0)) le_rfl le_rfl s x⟩⟩
lemma cutS (s:𝓢(X,ℝ)) : ∃ F:ℕ→X→ℝ, (∀ n,Test (F n)) ∧ Converges F s ∧ ∀ v, Converges (fun n => pd v (pd v (F n))) (pd v (pd v s)) := by
  let b : ContDiffBump (0:X) := ⟨1,2,by norm_num,by norm_num⟩
  obtain ⟨g,hg,g0⟩ : ∃ g:X→ℝ,Test g ∧ g 0=1 := ⟨b,⟨b.contDiff,b.hasCompactSupport⟩,b.one_of_mem_closedBall (by simp [b])⟩
  obtain ⟨r,-,hr,r0⟩ := exists_seq_strictAnti_tendsto' (zero_lt_one' ℝ)
  --> r : ℕ → ℝ;  hr : ∀ (n : ℕ), r n ∈ Set.Ioo 0 1;  r0 : Tendsto r atTop (𝓝 0)
  have cv (g:X→ℝ) (hg:Test g) (s:𝓢(X,ℝ)) (k:ℕ) : Converges (fun n x => r n^k*g (r n • x)*s x) (fun x => 0^k*g 0*s x) := by
    have gc := hg.continuous
    --> gc : Continuous g
    obtain ⟨B,hB⟩ := gc.bounded_above_of_compact_support hg.compact
    --> B : ℝ;  hB : ∀ (x : X), ‖g x‖ ≤ B
    refine ⟨fun n => Continuous.measurable (by fun_prop),fun m => ?_,.of_forall fun x => ?_⟩
    --> m : ℕ  ⊢ ∃ C, ∀ (n : ℕ) (x : X), (1 + ‖x‖) ^ m * |r n ^ k * g (r n • x) * s x| ≤ C
    · obtain ⟨C,hC⟩ := (rapidS s).decay m
      --> C : ℝ;  hC : ∀ (x : X), (1 + ‖x‖) ^ m * |s x| ≤ C
      refine ⟨1^k*B*C,fun n x => ?_⟩
      --> n : ℕ;  x : X  ⊢ (1 + ‖x‖) ^ m * |r n ^ k * g (r n • x) * s x| ≤ 1 ^ k * B * C
      have := (norm_nonneg _).trans (hB 0)
      --> this : 0 ≤ B
      have := (hr n).1
      --> this : 0 < r n
      calc _ = r n^k*|g (r n • x)| *((1+‖x‖)^m*|s x|) := by simp [abs_of_pos this]; /-> ⊢ (1 + ‖x‖) ^ m * (r n ^ k * |g (r n • x)| * |s x|) = r n ^ k * |g (r n • x)| * ((1 + ‖x‖) ^ m * |s x|) -/ ring
        _ ≤ _ := by gcongr; /-> ⊢ r n ≤ 1 -/ exacts [(hr n).2.le,hB _,hC x]
    --> x : X  ⊢ Tendsto (fun x_1 => r x_1 ^ k * g (r x_1 • x) * s x) atTop (𝓝 (0 ^ k * g 0 * s x))
    · exact ((r0.pow k).mul ((gc.tendsto 0).comp (by simpa using r0.smul_const x))).mul_const _
  have d (g:X→ℝ) (hg:Test g) (s:𝓢(X,ℝ)) (r:ℝ) (v) : pd v (fun x => g (r • x)*s x) = fun x => r*(pd v g (r • x)*s x)+g (r • x)*∂_{v} s x := by
    ext x
    --> x : X  ⊢ pd v (fun x => g (r • x) * s x) x = r * (pd v g (r • x) * s x) + g (r • x) * (∂_{v} s) x
    have := (((hg.smooth.differentiable (by simp) _).hasFDerivAt.comp x ((hasFDerivAt_id x).const_smul r)).mul s.differentiableAt.hasFDerivAt).fderiv
    --> this : fderiv ℝ (g ∘ (r • id) * ⇑s) x = (g ∘ (r • id)) x • fderiv ℝ (⇑s) x + s x • fderiv ℝ g ((r • id) x) ∘SL (r • ContinuousLinearMap.id ℝ X)
    refine (congrArg (· v) this).trans ?_
    --> ⊢ ((g ∘ (r • id)) x • fderiv ℝ (⇑s) x + s x • fderiv ℝ g ((r • id) x) ∘SL (r • ContinuousLinearMap.id ℝ X)) v = …
    simp [pd,lineDerivOp_apply_eq_fderiv]; /-> ⊢ g (r • x) * (fderiv ℝ (⇑s) x) v + s x * (r * (fderiv ℝ g (r • x)) v) = r * ((fderiv ℝ g (r • x)) v * s x) + g (r • x) * (fderiv ℝ (⇑s) x) v -/ ring
  --> d : ∀ (g : X → ℝ), Test g → ∀ (s : 𝓢(X, ℝ)) (r : ℝ) (v : X), (pd v fun x => g (r • x) * s x) = fun x => r * (pd v g (r • x) * s x) + g (r • x) * (∂_{v} s) x
  have gs := hg.smooth
  --> gs : ContDiff ℝ (↑⊤) g
  refine ⟨fun n x => g (r n • x)*s x,fun n => Test.mul_smooth ⟨by fun_prop,hg.compact.comp_smul (hr n).1.ne'⟩ (s.smooth ⊤),by simpa [g0] using cv g hg s 0,fun v => ?_⟩
  --> v : X  ⊢ Converges (fun n => pd v (pd v ((fun n x => g (r n • x) * s x) n))) (pd v (pd v ⇑s))
  have g1 := hg.pd v
  --> g1 : Test (pd v g)
  have := gs.differentiable (by simp)
  --> this : Differentiable ℝ g
  have := g1.smooth.differentiable (by simp)
  --> this : Differentiable ℝ (pd v g)
  convert ((cv _ (g1.pd v) s 2).add ((cv _ g1 (∂_{v} s) 1).const_mul 2)).add (cv g hg (∂_{v} (∂_{v} s)) 0) using 1
  --> ⊢ … = fun n x => r n ^ 2 * pd v (pd v g) (r n • x) * s x + 2 * (r n ^ 1 * pd v g (r n • x) * (∂_{v} s) x) + r n ^ 0 * g (r n • x) * (∂_{v} (∂_{v} s)) x
  · ext n x
    --> n : ℕ;  x : X
    --> ⊢ pd v (pd v ((fun n x => g (r n • x) * s x) n)) x = r n ^ 2 * pd v (pd v g) (r n • x) * s x + 2 * (r n ^ 1 * pd v g (r n • x) * (∂_{v} s) x) + r n ^ 0 * g (r n • x) * (∂_{v} (∂_{v} s)) x
    rw [d g hg,pd_add (by fun_prop) (by fun_prop),pd_const_mul,d g hg,d _ g1]; /-> ⊢ r n * (fun x => r n * (pd v (pd v g) (r n • x) * s x) + pd v g (r n • x) * (∂_{v} s) x) x + (fun x => r n * (pd v g (r n • x) * (∂_{v} s) x) + g (r n • x) * (∂_{v} (∂_{v} s)) x) x = … -/ ring
  --> ⊢ pd v (pd v ⇑s) = fun x => 0 ^ 2 * pd v (pd v g) 0 * s x + 2 * (0 ^ 1 * pd v g 0 * (∂_{v} s) x) + 0 ^ 0 * g 0 * (∂_{v} (∂_{v} s)) x
  · ext x; simp [g0]; /-> x : X  ⊢ pd v (pd v ⇑s) x = (∂_{v} (∂_{v} s)) x -/ rfl
end
def N (f:X→ℝ) := ∫ x, f x^2
lemma N0 (f) : 0 ≤ N f := integral_nonneg fun _ => sq_nonneg _
lemma Nmul (c:ℝ) (f:X→ℝ) : N (fun x => c*f x)=c^2*N f := by simp [N,mul_pow,integral_const_mul]
lemma Nadd {f g h:X→ℝ} (hf:Decays₂ f) (hg:Decays₂ g) (e:∀ x,h x^2=(f x+g x)^2 ∨ h x^2=(f x-g x)^2) : N h ≤ 2*N f+2*N g := by
  have : N h ≤ ∫ x, 2*f x^2+2*g x^2 := integral_mono_of_nonneg (.of_forall fun _ => sq_nonneg _) (by fun_prop) (.of_forall fun x => by
    --> x : X  ⊢ (fun x => h x ^ 2) x ≤ (fun x => 2 * f x ^ 2 + 2 * g x ^ 2) x
    dsimp only; /-> ⊢ h x ^ 2 ≤ 2 * f x ^ 2 + 2 * g x ^ 2 -/ rcases e x with e|e <;> nlinarith [sq_nonneg (f x+g x),sq_nonneg (f x-g x)])
  simpa (disch:=fun_prop) only [integral_add,integral_const_mul,N] using this
lemma denseT {f:X→ℝ} (hf:Decays₂ f) {l e:ℝ} (hl:0<l) (he:0<e) : ∃ p,Test p ∧ N (fun x => T p x+l*p x-f x)<e := by
  obtain ⟨g,g1,g2,g3⟩ := hf.memLp.exist_eLpNorm_sub_le (by simp) (by simp) (ε:=√(e/4)) (by positivity)
  --> g : X → ℝ;  g1 : HasCompactSupport g;  g2 : ContDiff ℝ (↑⊤) g
  --> g3 : eLpNorm (f - g) 2 volume ≤ ENNReal.ofReal √(e / 4)
  have hg : Test g := ⟨g2,g1⟩
  have a : N (fun x => f x-g x) ≤ e/4 := by
    rw [(hf.memLp.sub hg.rapid.decays₂.memLp).eLpNorm_eq_integral_rpow_norm (by simp) (by simp),ENNReal.ofReal_le_ofReal_iff (by positivity)] at g3
    --> g3 : (∫ (a : X), ‖(f - g) a‖ ^ ENNReal.toReal 2) ^ (ENNReal.toReal 2)⁻¹ ≤ √(e / 4)
    apply (Real.sqrt_le_sqrt_iff (by positivity)).1
    --> ⊢ √(N fun x => f x - g x) ≤ √(e / 4)
    refine le_trans (le_of_eq ?_) g3
    --> ⊢ √(N fun x => f x - g x) = (∫ (a : X), ‖(f - g) a‖ ^ ENNReal.toReal 2) ^ (ENNReal.toReal 2)⁻¹
    simp [N,Real.sqrt_eq_rpow]
  obtain ⟨s,hs⟩ := solveR hg hl
  --> s : SchwartzMap X ℝ;  hs : ∀ (x : X), T (⇑s) x + l * s x = g x
  obtain ⟨F,t,c,d⟩ := cutS s
  --> F : ℕ → X → ℝ;  t : ∀ (n : ℕ), Test (F n);  c : Converges F ⇑s
  --> d : ∀ (v : X), Converges (fun n => pd v (pd v (F n))) (pd v (pd v ⇑s))
  have h := ((((Converges.sum Finset.univ fun (a:I×Fin 3) _ => (d (unitOf a.1 a.2)).const_mul (mi a.1)).const_mul (-1)).add (c.const_mul l)).add (hg.rapid.converges.const_mul (-1))).sq.integral
  --> h : Tendsto (fun n => ∫ (x : X), (-1 * ∑ a, mi a.1 * pd (unitOf a.1 a.2) (pd (unitOf a.1 a.2) (F n)) x + l * F n x + -1 * g x) ^ 2) atTop (𝓝 (∫ (x : X), (-1 * ∑ a, mi a.1 * pd (unitOf a.1 a.2) (pd (unitOf a.1 a.2) ⇑s) x + l * s x + -1 * g x) ^ 2))
  have : Tendsto (fun n => N fun x => T (F n) x+l*F n x-g x) atTop (𝓝 (N fun x => T s x+l*s x-g x)) := by
    simpa only [N,T,neg_one_mul,sub_eq_add_neg] using h
  obtain ⟨n,hn⟩ := (this.eventually_lt_const (u:=e/4) (by simpa [hs,N])).exists
  --> n : ℕ;  hn : (N fun x => T (F n) x + l * F n x - g x) < e / 4
  have tn := t n
  --> tn : Test (F n)
  refine ⟨F n,tn,(Nadd (f:=fun x => T (F n) x+l*F n x-g x) (g:=fun x => f x-g x) (by fun_prop) (by fun_prop) fun x => .inr (by ring)).trans_lt (by linarith)⟩
def Kin (f:X→ℝ) := ∑ a:I×Fin 3, mi a.1*N (pd (unitOf a.1 a.2) f)
lemma Kin0 (f) : 0 ≤ Kin f := Finset.sum_nonneg fun _ _ => mul_nonneg (mi_pos _).le (N0 _)
lemma leKin (f i k) : N (pd (unitOf i k) f) ≤ 4000*Kin f := by
  have h : mi i*N (pd (unitOf i k) f) ≤ Kin f := Finset.single_le_sum (f:=fun a:I×Fin 3 => mi a.1*N (pd (unitOf a.1 a.2) f)) (fun _ _ => mul_nonneg (mi_pos _).le (N0 _)) (Finset.mem_univ (i,k))
  have : 1/4000 ≤ mi i := by fin_cases i <;> norm_num [mi,particles,moving]
  nlinarith [N0 (pd (unitOf i k) f)]
variable {f g p:X→ℝ}
lemma Tform (hf:Test f) (hg:Test g) : ∫ x,T f x*g x = ∑ a:I×Fin 3, mi a.1*∫ x,pd (unitOf a.1 a.2) f x*pd (unitOf a.1 a.2) g x := by
  simp only [fun v => by_parts (hf.pd v).tempered hg.trial v]
  --> ⊢ ∫ (x : X), T f x * g x = ∑ x, mi x.1 * -∫ (x_1 : X), pd (unitOf x.1 x.2) (pd (unitOf x.1 x.2) f) x_1 * g x_1
  simp (disch:=fun_prop) only [T,neg_mul,Finset.sum_mul,integral_neg,integral_finsetSum,mul_assoc,integral_const_mul,mul_neg,Finset.sum_neg_distrib]
lemma Tself (hf:Test f) : ∫ x,T f x*f x=Kin f := by simp [Tform hf hf,Kin,N,sq]
def w (i j:I) (x:X) : ℝ := ‖x i-x j‖⁻¹
lemma w0 (i j x) : 0 ≤ w i j x := by unfold w; /-> ⊢ 0 ≤ ‖x i - x j‖⁻¹ -/ positivity
lemma wc (i j x) : w i j x=w j i x := by simp [w,norm_sub_rev]
@[fun_prop] lemma ww (i j) : Weight₂ (w i j) := Weight₂.inv_norm (.pair i j)
lemma Nw (hf:Test f) (i j) : N (fun x => w i j x*f x) ≤ 48000*Kin f := by
  by_cases h:i=j
  --> h : i = j
  · simp [h,w,N,Kin0]
  --> h : ¬i = j
  have := hardy_pair hf h
  --> this : ∫ (x : Config 5), 1 / ‖x i - x j‖ ^ 2 * f x ^ 2 ≤ 4 * ∫ (x : Config 5), gradSqOf i f x
  simp (disch:=fun_prop) only [gradSqOf,integral_finsetSum] at this
  --> this : ∫ (x : Config 5), 1 / ‖x i - x j‖ ^ 2 * f x ^ 2 ≤ 4 * ∑ i_1, ∫ (a : Config 5), pd (unitOf i i_1) f a ^ 2
  have a := leKin f i
  --> a : ∀ (k : Fin 3), N (pd (unitOf i k) f) ≤ 4000 * Kin f
  simp only [N,w,mul_pow,inv_pow,one_div,Fin.sum_univ_three] at *
  --> a : ∀ (k : Fin 3), ∫ (x : X), pd (unitOf i k) f x ^ 2 ≤ 4000 * Kin f
  --> this : ∫ (x : Config 5), (‖x i - x j‖ ^ 2)⁻¹ * f x ^ 2 ≤ 4 * (((∫ (a : Config 5), pd (unitOf i 0) f a ^ 2) + ∫ (a : Config 5), pd (unitOf i 1) f a ^ 2) + ∫ (a : Config 5), pd (unitOf i 2) f a ^ 2)
  --> ⊢ ∫ (x : X), (‖x i - x j‖ ^ 2)⁻¹ * f x ^ 2 ≤ 48000 * Kin f
  linarith [a 0,a 1,a 2]
def Rel (f:X→ℝ) := Weight₂ f ∧ ∃ C≥0,∀ p,Test p → N (fun x => f x*p x) ≤ C*(Kin p+N p)
lemma Rel.add (a:Rel f) (b:Rel g) : Rel fun x => f x+g x := by
  obtain ⟨a,C,c,h⟩ := a; obtain ⟨b,D,d,k⟩ := b
  --> a : Weight₂ f;  C : ℝ;  c : C ≥ 0
  --> h : ∀ (p : X → ℝ), Test p → (N fun x => f x * p x) ≤ C * (Kin p + N p);  b : Weight₂ g;  D : ℝ
  --> d : D ≥ 0;  k : ∀ (p : X → ℝ), Test p → (N fun x => g x * p x) ≤ D * (Kin p + N p)
  refine ⟨a.add b,2*C+2*D,by positivity,fun p t => (Nadd (f:=fun x => f x*p x) (g:=fun x => g x*p x) (by fun_prop) (by fun_prop) fun x => .inl (by ring)).trans (by linarith [h p t,k p t])⟩
lemma Rel.c (c:ℝ) : Rel fun _ => c := ⟨by fun_prop,c^2,by positivity,fun p _ => by rw [Nmul]; gcongr; /-> ⊢ N p ≤ Kin p + N p -/ linarith [Kin0 p]⟩
def Om (x:X) := 1+∑ a:I×I,w a.1 a.2 x
lemma Om1 (x) : 1 ≤ Om x := le_add_of_nonneg_right (Finset.sum_nonneg fun _ _ => w0 ..)
lemma relOm : Rel Om := by
  refine (Rel.c 1).add ?_
  --> ⊢ Rel fun x => ∑ a, w a.1 a.2 x
  induction (Finset.univ:Finset (I×I)) using Finset.cons_induction with
  --> ⊢ Rel fun x => ∑ a ∈ ∅, w a.1 a.2 x
  | empty => simpa using Rel.c 0
  --> a : I × I;  s : Finset (I × I);  h✝ : a ∉ s;  h : Rel fun x => ∑ a ∈ s, w a.1 a.2 x
  --> ⊢ Rel fun x => ∑ a ∈ Finset.cons a s h✝, w a.1 a.2 x
  | cons a s _ h => simp only [Finset.sum_cons]; /-> ⊢ Rel fun x => w a.1 a.2 x + ∑ a ∈ s, w a.1 a.2 x -/ exact Rel.add ⟨ww _ _,48000,by norm_num,fun p t => by linarith [Nw t a.1 a.2,N0 p]⟩ h
def Cl (n:ℕ) (f:X→ℝ) := Measurable f ∧ ∃ C≥0,∀ x,|f x| ≤ C*Om x^n
namespace Cl
variable {n m:ℕ}
lemma mono (a:Cl n f) (h:n ≤ m) : Cl m f := let ⟨a,C,c,k⟩ := a; ⟨a,C,c,fun x => (k x).trans (by gcongr; /-> ⊢ 1 ≤ Om x -/ exact Om1 x)⟩
lemma c (c:ℝ) : Cl n fun _ => c := mono (n:=0) ⟨by fun_prop,|c|,by simp,by simp⟩ (by simp)
lemma add (a:Cl n f) (b:Cl n g) : Cl n fun x => f x+g x :=
  let ⟨a,C,c,k⟩ := a; let ⟨b,D,d,l⟩ := b; ⟨a.add b,C+D,by positivity,fun x => by linarith [k x,l x,abs_add_le (f x) (g x)]⟩
lemma mul (a:Cl n f) (b:Cl m g) : Cl (n+m) fun x => f x*g x :=
  let ⟨a,C,c,k⟩ := a; let ⟨b,D,d,l⟩ := b; ⟨a.mul b,C*D,by positivity,fun x => by
    --> ⊢ |(fun x => f x * g x) x| ≤ C * D * Om x ^ (n + m)
    rw [abs_mul]; /-> ⊢ |f x| * |g x| ≤ C * D * Om x ^ (n + m) -/ exact (mul_le_mul (k x) (l x) (abs_nonneg _) ((abs_nonneg _).trans (k x))).trans_eq (by ring)⟩
lemma cm (a:Cl n f) (r:ℝ) : Cl n fun x => r*f x := by simpa using (c (n:=0) r).mul a
lemma sub (a:Cl n f) (b:Cl n g) : Cl n fun x => f x-g x := by simpa [sub_eq_add_neg] using a.add (b.cm (-1))
lemma pow (a:Cl 0 f) (k:ℕ) : Cl 0 fun x => f x^k := by
  induction k with
  --> ⊢ Cl 0 fun x => f x ^ 0
  | zero => simpa using c 1
  --> h : Cl 0 fun x => f x ^ k  ⊢ Cl 0 fun x => f x ^ (k + 1)
  | succ k h => simpa [pow_succ] using h.mul a
lemma sum {ι:Type} (s:Finset ι) {f:ι→X→ℝ} (a:∀ i,Cl n (f i)) : Cl n fun x => ∑ i∈s,f i x := by
  induction s using Finset.cons_induction with
  --> ⊢ Cl n fun x => ∑ i ∈ ∅, f i x
  | empty => simpa using c 0
  --> i : ι;  h✝ : i ∉ s;  h : Cl n fun x => ∑ i ∈ s, f i x
  --> ⊢ Cl n fun x => ∑ i ∈ Finset.cons i s h✝, f i x
  | cons i s _ h => simpa only [Finset.sum_cons] using (a i).add h
lemma rel (a:Cl 1 f) : Rel f := by
  obtain ⟨a,C,c,k⟩ := a; obtain ⟨b,D,d,l⟩ := relOm
  --> a : Measurable f;  C : ℝ;  c : C ≥ 0;  k : ∀ (x : X), |f x| ≤ C * Om x ^ 1;  b : Weight₂ Om;  D : ℝ
  --> d : D ≥ 0;  l : ∀ (p : X → ℝ), Test p → (N fun x => Om x * p x) ≤ D * (Kin p + N p)
  simp only [pow_one] at k
  --> k : ∀ (x : X), |f x| ≤ C * Om x
  refine ⟨(b.const_mul C).mono a.aestronglyMeasurable k,C^2*D,by positivity,fun p t => ?_⟩
  --> p : X → ℝ;  t : Test p  ⊢ (N fun x => f x * p x) ≤ C ^ 2 * D * (Kin p + N p)
  calc _ ≤ N fun x => C*(Om x*p x) := integral_mono_of_nonneg (.of_forall fun _ => sq_nonneg _) (by fun_prop) (.of_forall fun x => by
          --> x : X  ⊢ (fun x => (f x * p x) ^ 2) x ≤ (fun x => (fun x => C * (Om x * p x)) x ^ 2) x
          dsimp only; rw [←mul_assoc,mul_pow,mul_pow _ (p x),←sq_abs (f x)]; gcongr; /-> ⊢ |f x| ≤ C * Om x -/ exact k x)
    _ ≤ _ := by rw [Nmul,mul_assoc]; gcongr; /-> ⊢ (N fun x => Om x * p x) ≤ D * (Kin p + N p) -/ exact l p t
lemma wt (a:Cl 2 f) : Weight f := let ⟨a,C,_,k⟩ := a; (relOm.1.sq.const_mul C).mono a.aestronglyMeasurable k
end Cl
lemma clw (i j) : Cl 1 (w i j) := ⟨by unfold w; fun_prop,1,by simp,fun x => by
  --> ⊢ |w i j x| ≤ 1 * Om x ^ 1
  have := Finset.single_le_sum (f:=fun a:I×I => w a.1 a.2 x) (fun _ _ => w0 ..) (Finset.mem_univ (i,j))
  --> this : w (i, j).1 (i, j).2 x ≤ ∑ x_1, w x_1.1 x_1.2 x
  rw [abs_of_nonneg (w0 ..),Om]; /-> ⊢ w i j x ≤ 1 * (1 + ∑ a, w a.1 a.2 x) ^ 1 -/ linarith⟩
def q (i:I) : ℤ := if i.val<2 then -1 else 1
def V := particles.potential
lemma Veq : V=fun x => ∑ i,∑ j∈Finset.Iio i,(q i*q j:ℝ)*w i j x := by
  have : (![-1,-1,1,1,1]:I→ℝ)=fun i => (q i:ℝ) := by ext i; /-> i : Fin (Nat.succ 4)  ⊢ ![-1, -1, 1, 1, 1] i = ↑(q i) -/ fin_cases i <;> simp [q]
  ext x; /-> x : Fin 5 → Space  ⊢ V x = ∑ i, ∑ j < i, ↑(q i) * ↑(q j) * w i j x -/ simp [V,particles,moving,this,nuclearRepulsion,w,div_eq_mul_inv]
lemma clV : Cl 1 V := Veq ▸ Cl.sum _ fun i => Cl.sum _ fun j => (clw i j).cm _
@[fun_prop] lemma wV : Weight₂ V := clV.rel.1
lemma allow (f) : particles.Allowed f := fun i j h e => (h ((by decide : ∀ i j:I, ![0,1,2,3,4] i= ![0,1,2,3,4] j → i=j) i j e)).elim
lemma reg : Regular particles := Mild.regular (by simp only [particles,moving,List.map_nil,List.sum_nil]; fun_prop) mass_pos (sector_labels _ _)
lemma en (hf:Test f) : particles.energy f=Kin f/2+∫ x,V x*f x^2 := by
  rw [energy_eq reg.weight hf.trial]; congr 1
  --> ⊢ ∑ i, (∫ (x : Config 5), gradSqOf i f x) / (2 * particles.mass i) = Kin f / 2
  simp (disch:=fun_prop) only [gradSqOf,integral_finsetSum,Kin,Fintype.sum_prod_type,Finset.sum_div,N,mi]
  --> ⊢ ∑ x, ∑ i, (∫ (a : Config 5), pd (unitOf x i) f a ^ 2) / (2 * particles.mass x) = ∑ x, ∑ i, ((particles.mass x)⁻¹ * ∫ (x_1 : X), pd (unitOf x i) f x_1 ^ 2) / 2
  congr! 2; /-> x✝¹ : Fin 5;  a✝¹ : x✝¹ ∈ Finset.univ;  x✝ : Fin 3;  a✝ : x✝ ∈ Finset.univ  ⊢ (∫ (a : Config 5), pd (unitOf x✝¹ x✝) f a ^ 2) / (2 * particles.mass x✝¹) = ((particles.mass x✝¹)⁻¹ * ∫ (x : X), pd (unitOf x✝¹ x✝) f x ^ 2) / 2 -/ ring
def E0 := particles.groundEnergy
def K (f:X→ℝ) (x:X) := T f x/2+(V x-E0)*f x
@[fun_prop] lemma dK (h:Test f) : Decays₂ (K f) := by unfold K; /-> ⊢ Decays₂ fun x => T f x / 2 + (V x - E0) * f x -/ fun_prop
lemma Kform (hf:Test f) (hg:Test g) : ∫ x,K f x*g x=(∫ x,T f x*g x)/2+((∫ x,V x*(f x*g x))-E0*∫ x,f x*g x) := by
  simp (disch:=fun_prop) only [K,add_mul,sub_mul,div_mul_eq_mul_div,mul_assoc,integral_add,integral_sub,integral_div,integral_const_mul]
lemma Kself (hf:Test f) : ∫ x,K f x*f x=particles.energy f-E0*N f := by
  simp only [Kform hf hf,Tself hf,en hf,N,sq]; /-> ⊢ Kin f / 2 + ((∫ (x : Fin 5 → Space), V x * (f x * f x)) - E0 * ∫ (x : X), f x * f x) = (Kin f / 2 + ∫ (x : Fin 5 → Space), V x * (f x * f x)) - E0 * ∫ (x : X), f x * f x -/ ring
lemma low (hf:Test f) : E0*N f ≤ particles.energy f := reg.le_groundEnergy_iff.1 le_rfl f hf (allow f)
lemma Kcs (hf:Test f) (hg:Test g) : 2*∫ x,K f x*g x ≤ (∫ x,K f x*f x)+∫ x,K g x*g x := by
  have h := low (hf.sub hg)
  --> h : (E0 * N fun x => f x - g x) ≤ particles.energy fun x => f x - g x
  rw [en (hf.sub hg)] at h
  --> h : (E0 * N fun x => f x - g x) ≤ (Kin fun x => f x - g x) / 2 + ∫ (x : Fin 5 → Space), V x * (f x - g x) ^ 2
  rw [Kform hf hg,Tform hf hg,Kself hf,Kself hg,en hf,en hg]
  --> ⊢ 2 * ((∑ a, mi a.1 * ∫ (x : Config 5), pd (unitOf a.1 a.2) f x * pd (unitOf a.1 a.2) g x) / 2 + ((∫ (x : Fin 5 → Space), V x * (f x * g x)) - E0 * ∫ (x : X), f x * g x)) ≤ (Kin f / 2 + ∫ (x : Fin 5 → Space), V x * f x ^ 2) - E0 * N f + ((Kin g / 2 + ∫ (x : Fin 5 → Space), V x * g x ^ 2) - E0 * N g)
  have d (v x) : pd v (fun x => f x-g x) x=pd v f x-pd v g x := pd_sub (by fun_prop) (by fun_prop)
  have e (a b:ℝ) : (a-b)^2=a^2+b^2-a*b-a*b := by ring
  simp (disch:=fun_prop) only [Kin,N,d,e,mul_add,mul_sub,integral_add,integral_sub,Finset.sum_add_distrib,Finset.sum_sub_distrib] at h ⊢
  --> ⊢ 2 * (… / 2) + ((2 * ∫ (x : Fin 5 → Space), V x * (f x * g x)) - 2 * (E0 * ∫ (x : X), f x * g x)) ≤ (((∑ a, mi a.1 * ∫ (x : X), pd (unitOf a.1 a.2) f x ^ 2) / 2 + …) - E0 * ∫ (x : X), f x ^ 2) + (((∑ a, mi a.1 * ∫ (x : X), pd (unitOf a.1 a.2) g x ^ 2) / 2 + …) - E0 * ∫ (x : X), g x ^ 2)
  linarith
lemma Nexp (hf:Decays₂ f) (hg:Decays₂ g) (l:ℝ) : N (fun x => f x+l*g x)=N f+2*l*(∫ x,f x*g x)+l^2*N g := by
  have e (a b:ℝ) : (a+l*b)^2=a^2+2*l*(a*b)+l^2*b^2 := by ring
  simp (disch:=fun_prop) only [N,e,integral_add,integral_const_mul]
lemma denseK : ∃ m≥(1:ℝ),∀ f,Test f → ∀ e>0,∃ p,Test p ∧ N (fun x => K p x+m*p x-f x)<e := by
  obtain ⟨-,C,c,h⟩ := (clV.cm 2).rel
  --> C : ℝ;  c : C ≥ 0
  --> h : ∀ (p : X → ℝ), Test p → (N fun x => (fun x => 2 * V x) x * p x) ≤ C * (Kin p + N p)
  obtain ⟨l,l1,l2,l3⟩ : ∃ l:ℝ,1 ≤ l ∧ 32*C ≤ l ∧ 1 ≤ l/2+E0 := ⟨2+32*C+2*|E0|,by refine ⟨?_,?_,?_⟩ <;> linarith [abs_nonneg E0,neg_abs_le E0]⟩
  refine ⟨_,l3,fun f hf e he => ?_⟩
  --> f : X → ℝ;  hf : Test f;  e : ℝ;  he : e > 0
  --> ⊢ ∃ p, Test p ∧ (N fun x => K p x + (l / 2 + E0) * p x - f x) < e
  have st (n:ℕ) : ∃ p,Test p ∧ N (fun x => T p x+l*p x+2*V x*p x-2*f x) ≤ (4*N f+1)*(1/2)^n := by
    induction n with
    | zero =>
      --> ⊢ ∃ p, Test p ∧ (N fun x => T p x + l * p x + 2 * V x * p x - 2 * f x) ≤ (4 * N f + 1) * (1 / 2) ^ 0
      have this (v:X) : pd v (fun _ => 0)=fun _ => 0 := funext fun _ => pd_const _
      --> this : ∀ (v : X), (pd v fun x => 0) = fun x => 0
      exact ⟨fun _ => 0,Test.zero,by norm_num [T,this,N,mul_pow,integral_const_mul]⟩
    | succ n ih =>
      --> ih : ∃ p, Test p ∧ (N fun x => T p x + l * p x + 2 * V x * p x - 2 * f x) ≤ (4 * N f + 1) * (1 / 2) ^ n
      --> ⊢ ∃ p, Test p ∧ (N fun x => T p x + l * p x + 2 * V x * p x - 2 * f x) ≤ (4 * N f + 1) * (1 / 2) ^ (n + 1)
      obtain ⟨p,hp,b⟩ := ih
      --> p : X → ℝ;  hp : Test p
      --> b : (N fun x => T p x + l * p x + 2 * V x * p x - 2 * f x) ≤ (4 * N f + 1) * (1 / 2) ^ n
      have pos : 0<(4*N f+1)*(1/2)^n := by have := N0 f; /-> this : 0 ≤ N f -/ positivity
      rw [pow_succ,←mul_assoc]; generalize (4*N f+1)*(1/2)^n=B at *
      --> B : ℝ;  b : (N fun x => T p x + l * p x + 2 * V x * p x - 2 * f x) ≤ B;  pos : 0 < B
      --> ⊢ ∃ p, Test p ∧ (N fun x => T p x + l * p x + 2 * V x * p x - 2 * f x) ≤ B * (1 / 2)
      set r := fun x => T p x+l*p x+2*V x*p x-2*f x
      have hr : Decays₂ r := by fun_prop
      obtain ⟨s,hs,a⟩ := denseT hr (l:=l) (e:=B/16) (by linarith) (by linarith)
      --> s : X → ℝ;  hs : Test s;  a : (N fun x => T s x + l * s x - r x) < B / 16
      have a1 := Nadd (f:=fun x => T s x+l*s x-r x) (h:=fun x => T s x+l*s x) (by fun_prop) hr fun x => .inl (by ring)
      --> a1 : (N fun x => T s x + l * s x) ≤ (2 * N fun x => T s x + l * s x - r x) + 2 * N r
      rw [Nexp (by fun_prop) (by fun_prop),Tself hs] at a1
      --> a1 : N (T s) + 2 * l * Kin s + l ^ 2 * N s ≤ (2 * N fun x => T s x + l * s x - r x) + 2 * N r
      have a2 := mul_le_mul_of_nonneg_right (show 32*C ≤ 2*l by linarith) (Kin0 s)
      --> a2 : 32 * C * Kin s ≤ 2 * l * Kin s
      have a3 := mul_le_mul_of_nonneg_right (show 32*C ≤ l^2 by nlinarith) (N0 s)
      --> a3 : 32 * C * N s ≤ l ^ 2 * N s
      refine ⟨_,hp.sub hs,(Nadd (f:=fun x => T s x+l*s x-r x) (g:=fun x => 2*V x*s x) (by fun_prop) (by fun_prop) fun x => .inl ?_).trans (by linarith [h s hs,N0 (T s)])⟩
      --> x : X
      --> ⊢ (T (fun x => p x - s x) x + l * (p x - s x) + 2 * V x * (p x - s x) - 2 * f x) ^ 2 = (T s x + l * s x - r x + 2 * V x * s x) ^ 2
      have d {f g:X→ℝ} (hf:Test f) (hg:Test g) (v) : pd v (fun x => f x-g x)=fun x => pd v f x-pd v g x := funext fun x => pd_sub (by fun_prop) (by fun_prop)
      simp only [r,T,d hp hs,d (hp.pd _) (hs.pd _),mul_sub,Finset.sum_sub_distrib]; /-> ⊢ (-(∑ x_1, mi x_1.1 * pd (unitOf x_1.1 x_1.2) (pd (unitOf x_1.1 x_1.2) p) x - ∑ x_1, mi x_1.1 * pd (unitOf x_1.1 x_1.2) (pd (unitOf x_1.1 x_1.2) s) x) + (l * p x - l * s x) + (2 * V x * p x - 2 * V x * s x) - 2 * f x) ^ 2 = (-∑ a, mi a.1 * pd (unitOf a.1 a.2) (pd (unitOf a.1 a.2) s) x + l * s x - (-∑ a, mi a.1 * pd (unitOf a.1 a.2) (pd (unitOf a.1 a.2) p) x + l * p x + 2 * V x * p x - 2 * f x) + 2 * V x * s x) ^ 2 -/ ring
  obtain ⟨n,hn⟩ := (((tendsto_pow_atTop_nhds_zero_of_lt_one (r:=(1/2:ℝ)) (by norm_num) (by norm_num)).const_mul (4*N f+1)).eventually_lt_const (u:=e) (by simpa)).exists
  --> n : ℕ;  hn : (4 * N f + 1) * (1 / 2) ^ n < e
  obtain ⟨p,hp,b⟩ := st n
  --> p : X → ℝ;  hp : Test p
  --> b : (N fun x => T p x + l * p x + 2 * V x * p x - 2 * f x) ≤ (4 * N f + 1) * (1 / 2) ^ n
  refine ⟨p,hp,?_⟩
  --> ⊢ (N fun x => K p x + (l / 2 + E0) * p x - f x) < e
  have this (x) : K p x+(l/2+E0)*p x-f x=1/2*(T p x+l*p x+2*V x*p x-2*f x) := by unfold K; /-> ⊢ T p x / 2 + (V x - E0) * p x + (l / 2 + E0) * p x - f x = 1 / 2 * (T p x + l * p x + 2 * V x * p x - 2 * f x) -/ ring
  simp only [this,Nmul]; /-> ⊢ ((1 / 2) ^ 2 * N fun x => T p x + l * p x + 2 * V x * p x - 2 * f x) < e -/ linarith
lemma weyl {e:ℝ} (he:0<e) : ∃ p,Test p ∧ N p=1 ∧ N (K p) ≤ e := by
  obtain ⟨m,m1,h⟩ := denseK
  --> m : ℝ;  m1 : m ≥ 1
  --> h : ∀ (f : X → ℝ), Test f → ∀ e > 0, ∃ p, Test p ∧ (N fun x => K p x + m * p x - f x) < e
  obtain ⟨d,d0,d1,d2⟩ : ∃ d:ℝ,0<d ∧ d ≤ 1/100 ∧ d ≤ e/(16*m^2) := ⟨min _ _,by positivity,min_le_left _ _,min_le_right _ _⟩
  have := reg.neBot
  --> this : (nearGround particles).NeBot
  obtain ⟨f,⟨f1,f2,-,f3⟩,f4⟩ := (nearGround_state (S:=particles) (U:=E0+d) (lt_add_of_pos_right _ d0)).exists
  --> f : (Fin 5 → Space) → ℝ;  f4 : particles.energy f < E0 + d;  f1 : ContDiff ℝ (↑⊤) f
  --> f2 : HasCompactSupport f;  f3 : ∫ (x : Fin 5 → Space), f x ^ 2 = 1
  have hf : Test f := ⟨f1,f2⟩
  change N f=1 at f3
  obtain ⟨p,hp,b⟩ := h f hf d d0
  --> p : X → ℝ;  hp : Test p;  b : (N fun x => K p x + m * p x - f x) < d
  have a := (N0 _).trans_eq (Nexp (dK hp) (g:=fun x => K p x+m*p x-f x) (by fun_prop) (-1))
  --> a : 0 ≤ (N (K p) + 2 * -1 * ∫ (x : X), K p x * (K p x + m * p x - f x)) + (-1) ^ 2 * N fun x => K p x + m * p x - f x
  have a1 : ∫ x,K p x*(K p x+m*p x-f x)=N (K p)+m*(∫ x,K p x*p x)-∫ x,K p x*f x := by
    simp (disch:=fun_prop) only [mul_add,mul_sub,mul_left_comm _ m,integral_add,integral_sub,integral_const_mul,N,sq]
  have a2 := Kcs hp hf
  --> a2 : 2 * ∫ (x : X), K p x * f x ≤ (∫ (x : X), K p x * p x) + ∫ (x : X), K f x * f x
  rw [Kself hf,f3] at a2
  --> a2 : 2 * ∫ (x : X), K p x * f x ≤ (∫ (x : X), K p x * p x) + (particles.energy f - E0 * 1)
  have a3 : 0 ≤ ∫ x,K p x*p x := by linarith [Kself hp,low hp]
  have k : N (K p) ≤ 2*d := by nlinarith
  have b1 := Nadd (f:=fun x => K p x+m*p x-f x) (g:=fun x => K p x+m*p x) (h:=f) (by fun_prop) (by fun_prop) fun x => .inr (by ring)
  --> b1 : N f ≤ (2 * N fun x => K p x + m * p x - f x) + 2 * N fun x => K p x + m * p x
  have b2 := Nadd (dK hp) (g:=fun x => m*p x) (by fun_prop) fun x => .inl rfl
  --> b2 : (N fun x => K p x + m * p x) ≤ 2 * N (K p) + 2 * N fun x => m * p x
  rw [Nmul] at b2
  --> b2 : (N fun x => K p x + m * p x) ≤ 2 * N (K p) + 2 * (m ^ 2 * N p)
  have n : 1 ≤ 8*m^2*N p := by linarith
  have n0 : 0<N p := (N0 p).lt_of_ne fun h => by rw [←h] at n; /-> n : 1 ≤ 8 * m ^ 2 * 0;  h : 0 = N p  ⊢ False -/ linarith
  have c (c:ℝ) : K (fun x => c*p x)=fun x => c*K p x := by
    have this (f:X→ℝ) (v) : pd v (fun x => c*f x)=fun x => c*pd v f x := funext fun _ => pd_const_mul _
    ext x; simp only [K,T,this,mul_left_comm _ c,←Finset.mul_sum]; /-> x : X  ⊢ -(c * ∑ i, mi i.1 * pd (unitOf i.1 i.2) (pd (unitOf i.1 i.2) p) x) / 2 + c * ((V x - E0) * p x) = c * ((-∑ a, mi a.1 * pd (unitOf a.1 a.2) (pd (unitOf a.1 a.2) p) x) / 2 + (V x - E0) * p x) -/ ring
  refine ⟨_,hp.const_mul (√(N p))⁻¹,?_,?_⟩
  --> ⊢ (N fun x => (√(N p))⁻¹ * p x) = 1
  · simp [Nmul,n0.le,n0.ne']
  --> ⊢ N (K fun x => (√(N p))⁻¹ * p x) ≤ e
  rw [c,Nmul,inv_pow,Real.sq_sqrt n0.le,inv_mul_le_iff₀ n0]
  --> ⊢ N (K p) ≤ N p * e
  rw [le_div_iff₀ (by positivity)] at d2
  --> d2 : d * (16 * m ^ 2) ≤ e
  linarith [mul_le_mul_of_nonneg_left d2 n0.le,mul_le_mul_of_nonneg_left n d0.le]
lemma scale (hp:Test p) {t:ℝ} (ht:0<t) : E0*N p ≤ t^2*Kin p/2+t*∫ x,V x*p x^2 := by
  have S := similarity (N:=5) (.refl ℝ Space) 0 ht
  have e (x:X) : (fun i => t • (LinearIsometryEquiv.refl ℝ Space) (x i)+0)=t • x := by ext1; /-> x✝ : Fin 5  ⊢ t • (LinearIsometryEquiv.refl ℝ Space) (x x✝) + 0 = (t • x) x✝ -/ simp
  simp only [e] at S
  --> S : ∀ (ψ : Config 5 → ℝ), ∫ (x : Config 5), ψ (t • x) = (∫ (x : Config 5), ψ x) / t ^ (5 * 3) ∧ (Test ψ → Test fun x => ψ (t • x)) ∧ ∀ (j : Fin 5) (x : Config 5), gradSqOf j (fun x => ψ (t • x)) x = t ^ 2 * gradSqOf j ψ (t • x)
  have h := low ((S p).2.1 hp)
  --> h : (E0 * N fun x => p (t • x)) ≤ particles.energy fun x => p (t • x)
  rw [en ((S p).2.1 hp)] at h
  --> h : (E0 * N fun x => p (t • x)) ≤ (Kin fun x => p (t • x)) / 2 + ∫ (x : Fin 5 → Space), V x * p (t • x) ^ 2
  have n (f:X→ℝ) : N (fun x => f (t • x))=N f/t^15 := (S fun x => f x^2).1
  have d (v) : pd v (fun x => p (t • x))=fun x => t*pd v p (t • x) := by ext x; /-> x : X  ⊢ pd v (fun x => p (t • x)) x = t * pd v p (t • x) -/ simp [pd,fderiv_comp_smul]
  have k : Kin (fun x => p (t • x))=t^2*Kin p/t^15 := by
    simp only [Kin,d,Nmul,n,Finset.mul_sum,Finset.sum_div]; congr! 1; /-> x✝ : I × Fin 3;  a✝ : x✝ ∈ Finset.univ  ⊢ mi x✝.1 * (t ^ 2 * (N (pd (unitOf x✝.1 x✝.2) p) / t ^ 15)) = t ^ 2 * (mi x✝.1 * N (pd (unitOf x✝.1 x✝.2) p)) / t ^ 15 -/ ring
  have v (x) : V x=t*V (t • x) := by
    simp only [Veq,Finset.mul_sum,w,Pi.smul_apply,←smul_sub,norm_smul,Real.norm_of_nonneg ht.le]; congr! 2; /-> x✝¹ : I;  a✝¹ : x✝¹ ∈ Finset.univ;  x✝ : I;  a✝ : x✝ ∈ Finset.Iio x✝¹  ⊢ ↑(q x✝¹) * ↑(q x✝) * ‖x x✝¹ - x x✝‖⁻¹ = t * (↑(q x✝¹) * ↑(q x✝) * (t * ‖x x✝¹ - x x✝‖)⁻¹) -/ field_simp
  have u : ∫ x,V x*p (t • x)^2=t*((∫ x,V x*p x^2)/t^15) := by
    rw [←(S fun x => V x*p x^2).1,←integral_const_mul]; congr 1; ext x; rw [v x]; /-> x : Fin 5 → Space  ⊢ t * V (t • x) * p (t • x) ^ 2 = t * (V (t • x) * p (t • x) ^ 2) -/ ring
  rw [n,k,u] at h
  --> h : E0 * (N p / t ^ 15) ≤ t ^ 2 * Kin p / t ^ 15 / 2 + t * ((∫ (x : Fin 5 → Space), V x * p x ^ 2) / t ^ 15)
  apply (div_le_div_iff_of_pos_right (pow_pos ht 15)).1
  --> ⊢ E0 * N p / t ^ 15 ≤ (t ^ 2 * Kin p / 2 + t * ∫ (x : Fin 5 → Space), V x * p x ^ 2) / t ^ 15
  linear_combination h
structure Seq where
  f : ℕ→X→ℝ
  t : ∀ n,Test (f n)
  n : ∀ n,N (f n)=1
  k : Tendsto (fun n => N (K (f n))) atTop (𝓝 0)
lemma exSeq : Nonempty Seq := by
  choose f a b c using fun n:ℕ => weyl (e:=1/(n+1)) (by positivity)
  --> f : ℕ → X → ℝ;  a : ∀ (n : ℕ), Test (f n);  b : ∀ (n : ℕ), N (f n) = 1
  --> c : ∀ (n : ℕ), N (K (f n)) ≤ 1 / (↑n + 1)
  exact ⟨f,a,b,squeeze_zero (fun _ => N0 _) c tendsto_one_div_add_atTop_nhds_zero_nat⟩
def Bd (F:ℕ→X→ℝ) := (∀ n,Decays₂ (F n)) ∧ ∃ C,∀ n,N (F n) ≤ C
variable {F G:ℕ→X→ℝ}
lemma Bd.add (a:Bd F) (b:Bd G) : Bd fun n x => F n x+G n x :=
  let ⟨a,C,c⟩ := a; let ⟨b,D,d⟩ := b; ⟨fun n => (a n).add (b n),2*C+2*D,fun n => (Nadd (a n) (b n) fun _ => .inl rfl).trans (by linarith [c n,d n])⟩
lemma Bd.mul (b:Bd F) (a:Cl 0 f) : Bd fun n x => f x*F n x := by
  obtain ⟨a,C,c,k⟩ := a; obtain ⟨b,D,l⟩ := b
  --> a : Measurable f;  C : ℝ;  c : C ≥ 0;  k : ∀ (x : X), |f x| ≤ C * Om x ^ 0
  --> b : ∀ (n : ℕ), Decays₂ (F n);  D : ℝ;  l : ∀ (n : ℕ), N (F n) ≤ D
  simp only [pow_zero,mul_one] at k
  --> k : ∀ (x : X), |f x| ≤ C
  refine ⟨fun n => (b n).slow_mul (.of_bounded a C k),C^2*D,fun n => ?_⟩
  --> n : ℕ  ⊢ N ((fun n x => f x * F n x) n) ≤ C ^ 2 * D
  have := b n
  --> this : Decays₂ (F n)
  calc _ ≤ N fun x => C*F n x := integral_mono_of_nonneg (.of_forall fun _ => sq_nonneg _) (by fun_prop) (.of_forall fun x => by
          --> x : X  ⊢ (fun x => (fun n x => f x * F n x) n x ^ 2) x ≤ (fun x => (fun x => C * F n x) x ^ 2) x
          dsimp only; rw [mul_pow,mul_pow,←sq_abs (f x)]; gcongr; /-> ⊢ |f x| ≤ C -/ exact k x)
    _ ≤ _ := by rw [Nmul]; gcongr; /-> ⊢ N (F n) ≤ D -/ exact l n
namespace Seq
variable (s:Seq)
lemma small (h:Bd F) : Tendsto (fun n => ∫ x,K (s.f n) x*F n x) atTop (𝓝 0) := by
  obtain ⟨a,C,c⟩ := h
  --> a : ∀ (n : ℕ), Decays₂ (F n);  C : ℝ;  c : ∀ (n : ℕ), N (F n) ≤ C
  refine squeeze_zero_norm (a:=fun n => √(N (K (s.f n))*C)) (fun n => Real.abs_le_sqrt ?_) (by simpa using (s.k.mul_const C).sqrt)
  --> n : ℕ  ⊢ (∫ (x : X), K (s.f n) x * F n x) ^ 2 ≤ N (K (s.f n)) * C
  exact (cauchy_schwarz (dK (s.t n)).memLp (a n).memLp).trans (mul_le_mul_of_nonneg_left (c n) (N0 _))
lemma b0 : Bd s.f := ⟨fun n => (s.t n).rapid.decays₂,1,fun n => (s.n n).le⟩
lemma ener : Tendsto (fun n => particles.energy (s.f n)-E0) atTop (𝓝 0) := by simpa [Kself (s.t _),s.n] using s.small s.b0
lemma kin : ∃ C>0,∀ n,Kin (s.f n) ≤ C := by
  obtain ⟨B,b⟩ := s.ener.bddAbove_range
  --> B : ℝ;  b : B ∈ upperBounds (Set.range fun n => particles.energy (s.f n) - E0)
  refine ⟨8*(|B|+|E0|+1),by positivity,fun n => ?_⟩
  --> n : ℕ  ⊢ Kin (s.f n) ≤ 8 * (|B| + |E0| + 1)
  have a := scale (s.t n) (t:=1/2) (by norm_num)
  --> a : E0 * N (s.f n) ≤ (1 / 2) ^ 2 * Kin (s.f n) / 2 + 1 / 2 * ∫ (x : Fin 5 → Space), V x * s.f n x ^ 2
  have c : particles.energy (s.f n)-E0 ≤ B := b ⟨n,rfl⟩
  rw [s.n] at a
  --> a : E0 * 1 ≤ (1 / 2) ^ 2 * Kin (s.f n) / 2 + 1 / 2 * ∫ (x : Fin 5 → Space), V x * s.f n x ^ 2
  linarith [en (s.t n),le_abs_self B,neg_abs_le E0,abs_nonneg B,abs_nonneg E0]
lemma vir {e:ℝ} (he:0<e) : ∀ᶠ n in atTop,Kin (s.f n)+∫ x,V x*s.f n x^2 ≤ e := by
  obtain ⟨C,c,h⟩ := s.kin
  --> C : ℝ;  c : C > 0;  h : ∀ (n : ℕ), Kin (s.f n) ≤ C
  obtain ⟨d,d0,d1,d2⟩ : ∃ d:ℝ,0<d ∧ d ≤ 1/2 ∧ d ≤ e/C := ⟨min _ _,by positivity,min_le_left _ _,min_le_right _ _⟩
  rw [le_div_iff₀ c] at d2
  --> d2 : d * C ≤ e
  filter_upwards [s.ener.eventually_lt_const (u:=d*e/2) (by positivity)] with n hn
  --> n : ℕ;  hn : particles.energy (s.f n) - E0 < d * e / 2
  have a := scale (s.t n) (t:=1-d) (by linarith)
  --> a : E0 * N (s.f n) ≤ (1 - d) ^ 2 * Kin (s.f n) / 2 + (1 - d) * ∫ (x : Fin 5 → Space), V x * s.f n x ^ 2
  rw [s.n] at a
  --> a : E0 * 1 ≤ (1 - d) ^ 2 * Kin (s.f n) / 2 + (1 - d) * ∫ (x : Fin 5 → Space), V x * s.f n x ^ 2
  apply le_of_mul_le_mul_left _ d0
  --> ⊢ d * (Kin (s.f n) + ∫ (x : Fin 5 → Space), V x * s.f n x ^ 2) ≤ d * e
  linarith [en (s.t n),mul_le_mul_of_nonneg_left d2 d0.le,mul_le_mul_of_nonneg_left (h n) (sq_nonneg d)]
lemma b1 (i k) : Bd fun n => pd (unitOf i k) (s.f n) :=
  let ⟨C,_,h⟩ := s.kin; ⟨fun n => ((s.t n).pd _).rapid.decays₂,4000*C,fun n => by linarith [h n,leKin (s.f n) i k]⟩
lemma bw (h:Cl 1 g) : Bd fun n x => g x*s.f n x := by
  obtain ⟨C,_,c⟩ := s.kin; obtain ⟨a,D,d,k⟩ := h.rel
  --> C : ℝ;  left✝ : C > 0;  c : ∀ (n : ℕ), Kin (s.f n) ≤ C;  a : Weight₂ g;  D : ℝ;  d : D ≥ 0
  --> k : ∀ (p : X → ℝ), Test p → (N fun x => g x * p x) ≤ D * (Kin p + N p)
  exact ⟨fun n => a.mul_rapid (s.t n).rapid,D*(C+1),fun n => (k _ (s.t n)).trans (by rw [s.n]; gcongr; /-> n : ℕ  ⊢ Kin (s.f n) ≤ C -/ exact c n)⟩
lemma b2 (i j k) : Bd fun n x => w i j x*pd (unitOf i k) (s.f n) x := by
  obtain ⟨B,b⟩ := s.k.bddAbove_range
  --> B : ℝ;  b : B ∈ upperBounds (Set.range fun n => N (K (s.f n)))
  have a : Bd fun n => K (s.f n) := ⟨fun n => dK (s.t n),B,fun n => b ⟨n,rfl⟩⟩
  obtain ⟨-,C,c⟩ : Bd fun n => T (s.f n) := by
    convert (a.add (s.bw ((Cl.c E0).sub clV))).mul (Cl.c 2) using 1; ext n x; unfold K; /-> n : ℕ;  x : X  ⊢ T (s.f n) x = 2 * (T (s.f n) x / 2 + (V x - E0) * s.f n x + (E0 - V x) * s.f n x) -/ ring
  refine ⟨fun n => (ww i j).mul_rapid ((s.t n).pd _).rapid,48000*4000*C,fun n => ?_⟩
  --> n : ℕ  ⊢ N ((fun n x => w i j x * pd (unitOf i k) (s.f n) x) n) ≤ 48000 * 4000 * C
  have t := s.t n; specialize c n; dsimp only at c ⊢; generalize s.f n=p at *
  --> p : X → ℝ;  c : N (T p) ≤ C;  t : Test p
  --> ⊢ (N fun x => w i j x * pd (unitOf i k) p x) ≤ 48000 * 4000 * C
  have l := leKin (pd (unitOf i k) p) i k
  --> l : N (pd (unitOf i k) (pd (unitOf i k) p)) ≤ 4000 * Kin (pd (unitOf i k) p)
  generalize unitOf i k=v at *
  --> v : Config 5;  l : N (pd v (pd v p)) ≤ 4000 * Kin (pd v p)
  --> ⊢ (N fun x => w i j x * pd v p x) ≤ 48000 * 4000 * C
  have e : ∫ x,T p x*pd v (pd v p) x= -Kin (pd v p) := by
    rw [Tform t (by fun_prop),Kin,←Finset.sum_neg_distrib]; congr! 1 with a
    --> a : I × Fin 3;  a✝ : a ∈ Finset.univ
    --> ⊢ mi a.1 * ∫ (x : Config 5), pd (unitOf a.1 a.2) p x * pd (unitOf a.1 a.2) (pd v (pd v p)) x = -(mi a.1 * N (pd (unitOf a.1 a.2) (pd v p)))
    generalize unitOf a.1 a.2=u
    --> u : Config 5
    --> ⊢ mi a.1 * ∫ (x : Config 5), pd u p x * pd u (pd v (pd v p)) x = -(mi a.1 * N (pd u (pd v p)))
    have this (x) : pd u (pd v (pd v p)) x=pd v (pd u (pd v p)) x := pd_comm (t.pd v).smooth _
    simp only [this]; rw [by_parts (t.pd u).tempered ((t.pd v).pd u).trial]
    --> ⊢ mi a.1 * -∫ (x : X), pd v (pd u p) x * pd u (pd v p) x = -(mi a.1 * N (pd u (pd v p)))
    have this (x) : pd v (pd u p) x=pd u (pd v p) x := pd_comm t.smooth _
    simp [this,N,sq]
  have h := (N0 _).trans_eq (Nexp (f:=T p) (g:=pd v (pd v p)) (by fun_prop) (by fun_prop) (1/4000))
  --> h : 0 ≤ (N (T p) + 2 * (1 / 4000) * ∫ (x : X), T p x * pd v (pd v p) x) + (1 / 4000) ^ 2 * N (pd v (pd v p))
  linarith [Nw (t.pd v) i j]
end Seq
end Z
end
end

-- Module B
section
noncomputable section
namespace Z
open QM MeasureTheory Filter Topology
def Ap (x:X) := ∀ i j,i≠j → x i≠x j
def nn (i j:I) (k:Fin 3) (x:X) := w i j x*(x i k-x j k)
def dt (a b c d:I) (x:X) := ∑ k,nn a b k x*nn c d k x
def uu (i j:I) (x:X) := (1+1224*‖x i-x j‖)⁻¹
lemma nnc (i j k x) : nn j i k x= -nn i j k x := by unfold nn; rw [wc]; /-> ⊢ w i j x * ((x j).ofLp k - (x i).ofLp k) = -(w i j x * ((x i).ofLp k - (x j).ofLp k)) -/ ring
lemma nsq (x:X) (i j) : ‖x i-x j‖^2=∑ k,(x i k-x j k)^2 := by rw [EuclideanSpace.real_norm_sq_eq]; /-> ⊢ ∑ i_1, (x i - x j).ofLp i_1 ^ 2 = ∑ k, ((x i).ofLp k - (x j).ofLp k) ^ 2 -/ rfl
lemma Ap.pos {x:X} (h:Ap x) {i j} (e:i≠j) : 0<‖x i-x j‖ := norm_sub_pos_iff.2 (h i j e)
lemma Ap.one {x:X} (h:Ap x) {i j} (e:i≠j) : dt i j i j x=1 := by
  simp only [dt,←sq,nn,mul_pow,←Finset.mul_sum,←nsq,w]; have := h.pos e; /-> this : 0 < ‖x i - x j‖  ⊢ ‖x i - x j‖⁻¹ ^ 2 * ‖x i - x j‖ ^ 2 = 1 -/ field_simp
lemma cln (i j k) : Cl 0 (nn i j k) := ⟨by unfold nn w; fun_prop,1,by simp,fun x => by
  --> ⊢ |nn i j k x| ≤ 1 * Om x ^ 0
  simpa [nn,w] using inv_mul_le_one_of_le₀ (PiLp.norm_apply_le (x i-x j) k) (norm_nonneg _)⟩
lemma clu (i j) : Cl 0 (uu i j) := ⟨by unfold uu; fun_prop,1,by simp,fun x => by
  --> ⊢ |uu i j x| ≤ 1 * Om x ^ 0
  unfold uu; rw [abs_of_pos (by positivity)]; /-> ⊢ (1 + 1224 * ‖x i - x j‖)⁻¹ ≤ 1 * Om x ^ 0 -/ simpa using inv_le_one_of_one_le₀ (a:=1+1224*‖x i-x j‖) (by simp)⟩
@[fun_prop] lemma slown (i j k) : Slow (nn i j k) := let ⟨a,C,_,h⟩ := cln i j k; .of_bounded a C (by simpa using h)
def HD (v:X) (f g:X→ℝ) := ∀ x,Ap x → HasDerivAt (fun t:ℝ => f (x+t • v)) (g x) 0
def rho (i j:I) (v x:X) := ∑ k,(v i k-v j k)*nn i j k x
def dn (i j:I) (k:Fin 3) (v x:X) := w i j x*(v i k-v j k-rho i j v x*nn i j k x)
lemma clr (i j v) : Cl 0 (rho i j v) := Cl.sum _ fun k => (cln i j k).cm _
lemma cldn (i j k v) : Cl 1 (dn i j k v) := (clw i j).mul ((Cl.c _).sub ((clr i j v).mul (cln i j k)))
variable {v:X} {f g f' g' p:X→ℝ} {i j:I}
namespace HD
lemma cg (a:HD v f f') (h:∀ x,f' x=g x) : HD v f g := fun x hx => h x ▸ a x hx
lemma c (c:ℝ) : HD v (fun _ => c) fun _ => 0 := fun _ _ => hasDerivAt_const _ _
lemma add (a:HD v f f') (b:HD v g g') : HD v (fun x => f x+g x) fun x => f' x+g' x := fun x h => (a x h).add (b x h)
lemma mul (a:HD v f f') (b:HD v g g') : HD v (fun x => f x*g x) fun x => f' x*g x+f x*g' x := fun x h => ((a x h).mul (b x h)).congr_deriv (by simp)
lemma sum {ι:Type} (s:Finset ι) {f g:ι→X→ℝ} (a:∀ i,HD v (f i) (g i)) : HD v (fun x => ∑ i∈s,f i x) fun x => ∑ i∈s,g i x := fun x h => HasDerivAt.fun_sum fun i _ => a i x h
lemma weak (a:HD v f g) (b:Cl 2 f) (c:Cl 2 g) : WeakDeriv v f g := by
  refine .of_lines b.wt c.wt ?_
  --> ⊢ ∀ᵐ (x : X), (Continuous fun t => f (x + t • v)) ∧ {t | ¬HasDerivAt (fun t => f (x + t • v)) (g (x + t • v)) t}.Countable
  have : ∀ᵐ x:X,∀ i j,i≠j → ∀ t:ℝ,(x+t • v) i-(x+t • v) j≠0 := by
    simp only [ae_all_iff]; intro i j h
    --> i j : Fin 5;  h : i ≠ j  ⊢ ∀ᵐ (a : X), ∀ (t : ℝ), (a + t • v) i - (a + t • v) j ≠ 0
    exact ae_line_misses ((.proj i:X→L[ℝ]Space)-.proj j) (fun y => ⟨Pi.single i y,by simp [h.symm]⟩) 0 v
  filter_upwards [this] with x h
  --> x : X;  h : ∀ (i j : Fin 5), i ≠ j → ∀ (t : ℝ), (x + t • v) i - (x + t • v) j ≠ 0
  have d (t:ℝ) : HasDerivAt (fun t:ℝ => f (x+t • v)) (g (x+t • v)) t := by
    have := a (x+t • v) fun i j e => sub_ne_zero.1 (h i j e t)
    --> this : HasDerivAt (fun t_1 => f (x + t • v + t_1 • v)) (g (x + t • v)) 0
    rw [←sub_self t] at this
    --> this : HasDerivAt (fun t_1 => f (x + t • v + t_1 • v)) (g (x + t • v)) (t - t)
    simpa [sub_smul] using this.comp_sub_const t t
  exact ⟨continuous_iff_continuousAt.2 fun t => (d t).continuousAt,by simp [d]⟩
end HD
lemma hdc (i j k) : HD v (fun x => x i k-x j k) fun _ => v i k-v j k := fun x _ =>
  ((hasDerivAt_mul_const (v i k)).const_add (x i k)).sub ((hasDerivAt_mul_const (v j k)).const_add (x j k))
lemma hdr (i j) : HD v (fun x => ‖x i-x j‖) (rho i j v) := by
  intro x h
  --> x : X;  h : Ap x  ⊢ HasDerivAt (fun t => (fun x => ‖x i - x j‖) (x + t • v)) (rho i j v x) 0
  by_cases e:i=j
  --> e : i = j
  · simpa [e,rho] using hasDerivAt_const (0:ℝ) (0:ℝ)
  --> e : ¬i = j
  have a := HD.sum Finset.univ (fun k => (hdc (v:=v) i j k).mul (hdc i j k)) x h
  --> a : HasDerivAt (fun t => (fun x => ∑ i_1, ((x i).ofLp i_1 - (x j).ofLp i_1) * ((x i).ofLp i_1 - (x j).ofLp i_1)) (x + t • v)) ((fun x => ∑ i_1, (((v i).ofLp i_1 - (v j).ofLp i_1) * ((x i).ofLp i_1 - (x j).ofLp i_1) + ((x i).ofLp i_1 - (x j).ofLp i_1) * ((v i).ofLp i_1 - (v j).ofLp i_1))) x) 0
  simp only [←sq,←nsq] at a
  --> a : HasDerivAt (fun t => ‖(x + t • v) i - (x + t • v) j‖ ^ 2) (∑ x_1, (((v i).ofLp x_1 - (v j).ofLp x_1) * ((x i).ofLp x_1 - (x j).ofLp x_1) + ((x i).ofLp x_1 - (x j).ofLp x_1) * ((v i).ofLp x_1 - (v j).ofLp x_1))) 0
  have b := a.sqrt (by simpa using (h.pos e).ne')
  --> b : HasDerivAt (fun y => √(‖(x + y • v) i - (x + y • v) j‖ ^ 2)) ((∑ x_1, (((v i).ofLp x_1 - (v j).ofLp x_1) * ((x i).ofLp x_1 - (x j).ofLp x_1) + ((x i).ofLp x_1 - (x j).ofLp x_1) * ((v i).ofLp x_1 - (v j).ofLp x_1))) / (2 * √(‖(x + 0 • v) i - (x + 0 • v) j‖ ^ 2))) 0
  simp only [Real.sqrt_sq (norm_nonneg _)] at b
  --> b : HasDerivAt (fun y => ‖(x + y • v) i - (x + y • v) j‖) (… / (2 * ‖(x + 0 • v) i - (x + 0 • v) j‖)) 0
  exact b.congr_deriv (by simp [rho,nn,w,Fin.sum_univ_three]; ring)
lemma hdk (e:i≠j) {k l:ℝ→ℝ} (h:∀ r>0,HasDerivAt k (l r) r) : HD v (fun x => k ‖x i-x j‖) fun x => l ‖x i-x j‖*rho i j v x :=
  fun x a => (h _ (a.pos e)).comp_of_eq 0 (hdr i j x a) (by simp)
lemma hdw (i j) : HD v (w i j) fun x => -1*(w i j x*w i j x*rho i j v x) := by
  by_cases e:i=j
  --> e : i = j
  · intro x _; /-> x : X;  a✝ : Ap x  ⊢ HasDerivAt (fun t => w i j (x + t • v)) ((fun x => -1 * (w i j x * w i j x * rho i j v x)) x) 0 -/ simpa [e,w] using hasDerivAt_const (0:ℝ) (0:ℝ)
  --> e : ¬i = j
  exact (hdk e fun r h => hasDerivAt_inv h.ne').cg fun x => by unfold w; /-> x : X  ⊢ -(‖x i - x j‖ ^ 2)⁻¹ * rho i j v x = -1 * (‖x i - x j‖⁻¹ * ‖x i - x j‖⁻¹ * rho i j v x) -/ ring
lemma hdn (i j k) : HD v (nn i j k) (dn i j k v) := ((hdw i j).mul (hdc i j k)).cg fun x => by unfold dn nn; /-> ⊢ -1 * (w i j x * w i j x * rho i j v x) * ((x i).ofLp k - (x j).ofLp k) + w i j x * ((v i).ofLp k - (v j).ofLp k) = w i j x * ((v i).ofLp k - (v j).ofLp k - rho i j v x * (w i j x * ((x i).ofLp k - (x j).ofLp k))) -/ ring
def lu (i j:I) (v x:X) := -1224*(uu i j x*rho i j v x)
lemma cllu (i j v) : Cl 0 (lu i j v) := ((clu i j).mul (clr i j v)).cm _
lemma hdu (i j) : HD v (uu i j) fun x => lu i j v x*uu i j x := fun x h =>
  ((((hdr i j x h).const_mul 1224).const_add 1).inv (by positivity)).congr_deriv (by simp [lu,uu]; /-> ⊢ -(1224 * rho i j v x) / (1 + 1224 * ‖x i - x j‖) ^ 2 = -(1224 * ((1 + 1224 * ‖x i - x j‖)⁻¹ * rho i j v x) * (1 + 1224 * ‖x i - x j‖)⁻¹) -/ field_simp)
lemma hdp (i j) (n:ℕ) : HD v (fun x => uu i j x^n) fun x => n*lu i j v x*uu i j x^n := by
  induction n with
  --> ⊢ HD v (fun x => uu i j x ^ 0) fun x => ↑0 * lu i j v x * uu i j x ^ 0
  | zero => simpa using HD.c 1
  --> h : HD v (fun x => uu i j x ^ n) fun x => ↑n * lu i j v x * uu i j x ^ n
  --> ⊢ HD v (fun x => uu i j x ^ (n + 1)) fun x => ↑(n + 1) * lu i j v x * uu i j x ^ (n + 1)
  | succ n h => simp only [pow_succ]; /-> ⊢ HD v (fun x => uu i j x ^ n * uu i j x) fun x => ↑(n + 1) * lu i j v x * (uu i j x ^ n * uu i j x) -/ exact (h.mul (hdu i j)).cg fun x => by push_cast; /-> x : X  ⊢ ↑n * lu i j v x * uu i j x ^ n * uu i j x + uu i j x ^ n * (lu i j v x * uu i j x) = (↑n + 1) * lu i j v x * (uu i j x ^ n * uu i j x) -/ ring
def Nul (f:X→ℝ) := Integrable f ∧ ∫ x,f x=0
namespace Nul
lemma add (a:Nul f) (b:Nul g) : Nul fun x => f x+g x := ⟨a.1.add b.1,by simp [integral_add a.1 b.1,a.2,b.2]⟩
lemma cm (a:Nul f) (c:ℝ) : Nul fun x => c*f x := ⟨a.1.const_mul c,by simp [integral_const_mul,a.2]⟩
lemma sum {ι:Type} [Fintype ι] {f:ι→X→ℝ} (a:∀ i,Nul (f i)) : Nul fun x => ∑ i,f i x :=
  ⟨integrable_finsetSum _ fun i _ => (a i).1,by rw [integral_finsetSum _ fun i _ => (a i).1]; /-> ⊢ ∑ i, ∫ (a : X), f i a = 0 -/ simp [(a _).2]⟩
lemma cg (a:Nul f) (h:∀ x,Ap x → f x=g x) : Nul g :=
  have e : f=ᵐ[volume] g := ae_distinct.mono h
  ⟨a.1.congr e,(integral_congr_ae e).symm.trans a.2⟩
end Nul
lemma nul (h:WeakDeriv v f f') (a:Test p) (b:Test g) : Nul fun x => f x*(pd v p x*g x+p x*pd v g x)+f' x*(p x*g x) := by
  have t : Test fun x => p x*g x := by fun_prop
  have x := (h.1.mul_rapid (t.pd v).rapid).integrable
  --> x : Integrable (fun x => f x * pd v (fun x => p x * g x) x) volume
  have y := (h.2.mul_rapid t.rapid).integrable
  --> y : Integrable (fun x => f' x * (p x * g x)) volume
  refine Nul.cg ⟨x.add y,by rw [integral_add' x y,h.3 _ t]; simp⟩ fun x _ => ?_
  --> x : X;  x✝ : Ap x
  --> ⊢ ((fun x => f x * pd v (fun x => p x * g x) x) + fun x => f' x * (p x * g x)) x = …
  simp (disch:=fun_prop) only [Pi.add_apply,pd_mul]
def P (l i j:I) (p:X→ℝ) (x:X) := ∑ k,nn i j k x*pd (unitOf l k) p x
def sg (l i j:I) : ℤ := (if i=l then 1 else 0)-(if j=l then 1 else 0)
lemma usg (l i j:I) (k m) : unitOf l k i m-unitOf l k j m=if m=k then (sg l i j:ℝ) else 0 := by
  simp only [unitOf,Pi.single_apply,sg]; /-> ⊢ (if i = l then unit k else 0).ofLp m - (if j = l then unit k else 0).ofLp m = if m = k then ↑((if i = l then 1 else 0) - if j = l then 1 else 0) else 0 -/ split_ifs <;> simp [unit, *]
lemma rhou (l i j k x) : rho i j (unitOf l k) x=sg l i j*nn i j k x := by simp [rho,usg]
lemma atom0 {d:X→X→ℝ} (h:∀ v,HD v f (d v)) (a:Cl 1 f) (b:∀ v,Cl 2 (d v)) (t:Test p) (l) (e:i≠j) :
    Nul fun x => 2*f x*p x*P l i j p x+((∑ k,nn i j k x*d (unitOf l k) x)+2*sg l i j*w i j x*f x)*p x^2 := by
  refine (Nul.sum fun k => nul (((h (unitOf l k)).mul (hdn i j k)).weak ((a.mul (cln i j k)).mono (by simp)) (((b _).mul (cln i j k)).add (a.mul (cldn i j k _)))) t t).cg fun x hx => ?_
  --> x : X;  hx : Ap x
  --> ⊢ ∑ i_1, (f x * nn i j i_1 x * (pd (unitOf l i_1) p x * p x + p x * pd (unitOf l i_1) p x) + (d (unitOf l i_1) x * nn i j i_1 x + f x * dn i j i_1 (unitOf l i_1) x) * (p x * p x)) = …
  have := hx.one e
  --> this : dt i j i j x = 1
  simp only [dn,usg,rhou,if_true,P,dt,Fin.sum_univ_three] at this ⊢
  --> this : nn i j 0 x * nn i j 0 x + nn i j 1 x * nn i j 1 x + nn i j 2 x * nn i j 2 x = 1  ⊢ (long)
  linear_combination (-f x*w i j x*sg l i j*p x^2)*this
lemma radial (e:i≠j) (t:Test p) {k l:ℝ→ℝ} (h:∀ r≥0,HasDerivAt k (l r) r) (k0:k 0=0) (mk:Measurable k) (ml:Measurable l) {C:ℝ} (b:∀ r≥0,|l r| ≤ C) :
    Nul fun x => w i j x^2*(2*k ‖x i-x j‖*p x*P i i j p x+l ‖x i-x j‖*p x^2) := by
  have c := (abs_nonneg _).trans (b 0 le_rfl)
  --> c : 0 ≤ C
  have c1 : Cl 0 fun x => l ‖x i-x j‖ := ⟨by fun_prop,C,c,fun x => by simpa using b _ (norm_nonneg _)⟩
  have c2 : Cl 0 fun x => k ‖x i-x j‖*w i j x := ⟨by unfold w; fun_prop,C,c,fun x => by
    --> x : X  ⊢ |(fun x => k ‖x i - x j‖ * w i j x) x| ≤ C * Om x ^ 0
    have := (convex_Ici (0:ℝ)).norm_image_sub_le_of_norm_hasDerivWithin_le (fun r hr => (h r hr).hasDerivWithinAt) b (le_refl (0:ℝ)) (norm_nonneg (x i-x j))
    --> this : ‖k ‖x i - x j‖ - k 0‖ ≤ C * ‖‖x i - x j‖ - 0‖
    simp [k0] at this
    --> this : |k ‖x i - x j‖| ≤ C * ‖x i - x j‖
    simpa [w,div_eq_mul_inv] using div_le_of_le_mul₀ (norm_nonneg _) c this⟩
  refine (atom0 (fun v => (((hdk e fun r hr => h r hr.le).mul (hdw i j)).mul (hdw i j)).cg fun x => by ring) (c2.mul (clw i j))
    (fun v => (((c1.sub (c2.cm 2)).mul (clw i j)).mul (clw i j)).mul (clr i j v)) t i e).cg fun x hx => ?_
  --> x : X;  hx : Ap x
  --> ⊢ 2 * (k ‖x i - x j‖ * w i j x * w i j x) * p x * P i i j p x + (∑ k_1, nn i j k_1 x * ((l ‖x i - x j‖ - 2 * (k ‖x i - x j‖ * w i j x)) * w i j x * w i j x * rho i j (unitOf i k_1) x) + 2 * ↑(sg i i j) * w i j x * (k ‖x i - x j‖ * w i j x * w i j x)) * p x ^ 2 = …
  have := hx.one e
  --> this : dt i j i j x = 1
  simp [rhou,sg,e.symm,dt,Fin.sum_univ_three] at this ⊢
  --> this : nn i j 0 x * nn i j 0 x + nn i j 1 x * nn i j 1 x + nn i j 2 x * nn i j 2 x = 1
  --> ⊢ … + (nn i j 0 x * (… * nn i j 0 x) + nn i j 1 x * ((l ‖x i - x j‖ - 2 * (k ‖x i - x j‖ * w i j x)) * w i j x * w i j x * nn i j 1 x) + nn i j 2 x * ((l ‖x i - x j‖ - 2 * (k ‖x i - x j‖ * w i j x)) * w i j x * w i j x * nn i j 2 x) + 2 * w i j x * (k ‖x i - x j‖ * w i j x * w i j x)) * p x ^ 2 = …
  linear_combination (l ‖x i-x j‖-2*k ‖x i-x j‖*w i j x)*w i j x^2*p x^2*this
def ga (r:ℝ) := 4/√Real.pi*(r^2*Real.exp (-r^2))
lemma exM : ∃ (M:ℝ→ℝ) (c:ℝ),M 0=0 ∧ (∀ r,HasDerivAt M (ga r) r) ∧ ∀ r≥0,|1-M r| *(1+r) ≤ c := by
  have gc : Continuous ga := by unfold ga; /-> ⊢ Continuous fun r => 4 / √Real.pi * (r ^ 2 * Real.exp (-r ^ 2)) -/ fun_prop
  have g0 (r) : 0 ≤ ga r := by unfold ga; /-> ⊢ 0 ≤ 4 / √Real.pi * (r ^ 2 * Real.exp (-r ^ 2)) -/ positivity
  have ii (n:ℕ) : Integrable fun r:ℝ => r^n*Real.exp (-r^2) := by
    simpa using integrable_rpow_mul_exp_neg_mul_sq one_pos (s:=n) (by linarith [n.cast_nonneg (α:=ℝ)])
  have i1 : Integrable ga := (ii 2).const_mul _
  have i2 : Integrable fun r => ga r*(1+r) := (i1.add ((ii 3).const_mul (4/√Real.pi))).congr (.of_forall fun r => by simp [ga]; /-> r : ℝ  ⊢ 4 / √Real.pi * (r ^ 2 * Real.exp (-r ^ 2)) + 4 / √Real.pi * (r ^ 3 * Real.exp (-r ^ 2)) = 4 / √Real.pi * (r ^ 2 * Real.exp (-r ^ 2)) * (1 + r) -/ ring)
  have o : ∫ r in Set.Ioi 0,ga r=1 := by
    have := integral_rpow_mul_exp_neg_rpow (p:=2) (q:=2) (by norm_num) (by norm_num)
    --> this : ∫ (x : ℝ) in Set.Ioi 0, x ^ 2 * Real.exp (-x ^ 2) = 1 / 2 * Real.Gamma ((2 + 1) / 2)
    rw [show ((2:ℝ)+1)/2=1/2+1 by norm_num,Real.Gamma_add_one (by norm_num),Real.Gamma_one_half_eq] at this
    --> this : ∫ (x : ℝ) in Set.Ioi 0, x ^ 2 * Real.exp (-x ^ 2) = 1 / 2 * (1 / 2 * √Real.pi)
    simp only [Real.rpow_two] at this
    simp only [ga,integral_const_mul,this]; field_simp; /-> ⊢ 4 = 2 ^ 2 -/ norm_num
  refine ⟨fun r => ∫ t in 0..r,ga t,∫ r in Set.Ioi 0,ga r*(1+r),by simp,fun r => (gc.integral_hasStrictDerivAt 0 r).hasDerivAt,fun r hr => ?_⟩
  --> r : ℝ;  hr : r ≥ 0
  --> ⊢ |1 - (fun r => ∫ (t : ℝ) in 0..r, ga t) r| * (1 + r) ≤ ∫ (r : ℝ) in Set.Ioi 0, ga r * (1 + r)
  have : 1-∫ t in 0..r,ga t=∫ t in Set.Ioi r,ga t := by
    linarith [intervalIntegral.integral_interval_add_Ioi (a:=0) (b:=r) i1.integrableOn i1.integrableOn]
  rw [this,abs_of_nonneg (integral_nonneg g0),←integral_mul_const]
  --> ⊢ ∫ (a : ℝ) in Set.Ioi r, ga a * (1 + r) ≤ ∫ (r : ℝ) in Set.Ioi 0, ga r * (1 + r)
  refine (setIntegral_mono_on (i1.mul_const _).integrableOn i2.integrableOn measurableSet_Ioi fun t (ht:r<t) => mul_le_mul_of_nonneg_left (by linarith) (g0 t)).trans
    (setIntegral_mono_set i2.integrableOn ?_ (Set.Ioi_subset_Ioi hr).eventuallyLE)
  --> ⊢ 0 ≤ᵐ[volume.restrict (Set.Ioi 0)] fun x => ga x * (1 + x)
  filter_upwards [ae_restrict_mem measurableSet_Ioi] with t (ht:0<t) using mul_nonneg (g0 t) (by linarith)
def Ga (a:ℝ) (i j:I) := mean fun x:X => √(a/Real.pi)^3*Real.exp (-a*‖x i-x j‖^2)
lemma Ga0 (a i j p) : 0 ≤ Ga a i j p := integral_nonneg fun x => by positivity
def ct (i j:I) (p:X→ℝ) (x:X) := -((w i j x*p x)*(w i j x*P i i j p x))
@[fun_prop] lemma rapP (l i j) (t:Test p) : Rapid (P l i j p) := by unfold P; /-> ⊢ Rapid fun x => ∑ k, nn i j k x * pd (unitOf l k) p x -/ fun_prop
@[fun_prop] lemma ict (i j) (t:Test p) : Integrable (ct i j p) := by unfold ct; /-> ⊢ Integrable (fun x => -(w i j x * p x * (w i j x * P i i j p x))) volume -/ fun_prop
lemma contact (s:Seq) (e:i≠j) {d:ℝ} (hd:0<d) : ∀ᶠ a in atTop,∀ n,2*Real.pi*Ga a i j (s.f n) ≤ (∫ x,ct i j (s.f n) x)+d := by
  obtain ⟨M,c,M0,M1,M2⟩ := exM
  --> M : ℝ → ℝ;  c : ℝ;  M0 : M 0 = 0;  M1 : ∀ (r : ℝ), HasDerivAt M (ga r) r
  --> M2 : ∀ r ≥ 0, |1 - M r| * (1 + r) ≤ c
  have mc : Continuous M := continuous_iff_continuousAt.2 fun r => (M1 r).continuousAt
  have c0 : 0 ≤ c := le_trans (by positivity) (M2 0 le_rfl)
  obtain ⟨-,A,hA⟩ := s.bw (clw i j)
  --> A : ℝ;  hA : ∀ (n : ℕ), N ((fun n x => w i j x * s.f n x) n) ≤ A
  obtain ⟨-,B,hB⟩ : Bd fun n x => w i j x*P i i j (s.f n) x := by
    have h := fun k => (s.b2 i j k).mul (cln i j k)
    --> h : ∀ (k : Fin 3), Bd fun n x => nn i j k x * (w i j x * pd (unitOf i k) (s.f n) x)
    convert ((h 0).add (h 1)).add (h 2) using 1; ext n x; simp only [P,Fin.sum_univ_three]; /-> n : ℕ;  x : X  ⊢ w i j x * (nn i j 0 x * pd (unitOf i 0) (s.f n) x + nn i j 1 x * pd (unitOf i 1) (s.f n) x + nn i j 2 x * pd (unitOf i 2) (s.f n) x) = nn i j 0 x * (w i j x * pd (unitOf i 0) (s.f n) x) + nn i j 1 x * (w i j x * pd (unitOf i 1) (s.f n) x) + nn i j 2 x * (w i j x * pd (unitOf i 2) (s.f n) x) -/ ring
  have tt := Real.tendsto_sqrt_atTop.comp Real.tendsto_sqrt_atTop
  --> tt : Tendsto ((fun x => √x) ∘ fun x => √x) atTop atTop
  filter_upwards [eventually_gt_atTop 0,(tt.const_div_atTop (c*(A+2*B))).eventually_lt_const hd] with a a0 ha n
  --> a : ℝ;  a0 : 0 < a;  ha : c * (A + 2 * B) / ((fun x => √x) ∘ fun x => √x) a < d;  n : ℕ
  obtain ⟨z,z0,rfl⟩ : ∃ z>0,(z^2)^2=a := ⟨√√a,by positivity,by simp [a0.le]⟩
  --> ⊢ 2 * Real.pi * Ga ((z ^ 2) ^ 2) i j (s.f n) ≤ (∫ (x : X), ct i j (s.f n) x) + d
  simp only [Function.comp,Real.sqrt_sq (sq_nonneg z),Real.sqrt_sq z0.le] at ha
  --> ha : c * (A + 2 * B) / z < d
  have t := s.t n; specialize hA n; specialize hB n; dsimp only at hA hB; generalize s.f n=p at *
  --> p : X → ℝ;  hB : (N fun x => w i j x * P i i j p x) ≤ B;  hA : (N fun x => w i j x * p x) ≤ A
  --> t : Test p  ⊢ 2 * Real.pi * Ga ((z ^ 2) ^ 2) i j p ≤ (∫ (x : X), ct i j p x) + d
  have n1 := radial e t (k:=fun r => M (r*z^2)) (l:=fun r => ga (r*z^2)*z^2) (fun r _ => (M1 _).comp r (hasDerivAt_mul_const _)) (by simpa) (by fun_prop) (by unfold ga; fun_prop) (C:=4/√Real.pi*1*z^2) (fun r _ => by
    --> r : ℝ;  x✝ : r ≥ 0  ⊢ |ga (r * z ^ 2) * z ^ 2| ≤ 4 / √Real.pi * 1 * z ^ 2
    unfold ga; rw [abs_of_nonneg (by positivity)]; gcongr
    --> ⊢ (r * z ^ 2) ^ 2 * Real.exp (-(r * z ^ 2) ^ 2) ≤ 1
    rw [Real.exp_neg,mul_inv_le_iff₀ (by positivity)]; /-> ⊢ (r * z ^ 2) ^ 2 ≤ 1 * Real.exp ((r * z ^ 2) ^ 2) -/ linarith [Real.add_one_le_exp ((r*z^2)^2)])
  --> n1 : Nul fun x => w i j x ^ 2 * (2 * M (‖x i - x j‖ * z ^ 2) * p x * P i i j p x + ga (‖x i - x j‖ * z ^ 2) * z ^ 2 * p x ^ 2)
  have n2 := radial e t (k:=fun r => 1-(1+r*z^2)⁻¹) (l:=fun r => z^2/(1+r*z^2)^2) (fun r _ => ((((hasDerivAt_mul_const _).const_add 1).inv (by positivity)).const_sub 1).congr_deriv (by ring)) (by simp) (by fun_prop) (by fun_prop) (C:=z^2) (fun r _ => by
    --> r : ℝ;  x✝ : r ≥ 0  ⊢ |z ^ 2 / (1 + r * z ^ 2) ^ 2| ≤ z ^ 2
    rw [abs_of_nonneg (by positivity)]; /-> ⊢ z ^ 2 / (1 + r * z ^ 2) ^ 2 ≤ z ^ 2 -/ exact div_le_self (by positivity) (one_le_pow₀ (le_add_of_nonneg_right (by positivity))))
  --> n2 : Nul fun x => w i j x ^ 2 * (2 * (1 - (1 + ‖x i - x j‖ * z ^ 2)⁻¹) * p x * P i i j p x + z ^ 2 / (1 + ‖x i - x j‖ * z ^ 2) ^ 2 * p x ^ 2)
  have n3 := (n1.cm (1/2)).add (n2.cm (c/z))
  --> n3 : Nul fun x => 1 / 2 * (w i j x ^ 2 * (2 * M (‖x i - x j‖ * z ^ 2) * p x * P i i j p x + ga (‖x i - x j‖ * z ^ 2) * z ^ 2 * p x ^ 2)) + c / z * (w i j x ^ 2 * (2 * (1 - (1 + ‖x i - x j‖ * z ^ 2)⁻¹) * p x * P i i j p x + z ^ 2 / (1 + ‖x i - x j‖ * z ^ 2) ^ 2 * p x ^ 2))
  have ii : Integrable fun x => c/z*((w i j x*p x)^2+2*(w i j x*P i i j p x)^2) := by fun_prop
  unfold Ga mean; rw [←integral_const_mul]
  --> ⊢ ∫ (a : Fin 5 → Space), 2 * Real.pi * ((fun x => √((z ^ 2) ^ 2 / Real.pi) ^ 3 * Real.exp (-(z ^ 2) ^ 2 * ‖x i - x j‖ ^ 2)) a * p a ^ 2) ≤ (∫ (x : X), ct i j p x) + d
  refine (integral_mono_of_nonneg (.of_forall fun x => by positivity) (((ict i j t).add ii).add n3.1) (ae_distinct.mono fun x (hx:Ap x) => ?_)).trans ?_
  --> x : Config 5;  hx : Ap x
  --> ⊢ 2 * Real.pi * (… x * p x ^ 2) ≤ ((ct i j p + fun x => c / z * ((w i j x * p x) ^ 2 + 2 * (w i j x * P i i j p x) ^ 2)) + fun x => 1 / 2 * (w i j x ^ 2 * (2 * M (‖x i - x j‖ * z ^ 2) * p x * P i i j p x + ga (‖x i - x j‖ * z ^ 2) * z ^ 2 * p x ^ 2)) + c / z * (w i j x ^ 2 * (2 * (1 - (1 + ‖x i - x j‖ * z ^ 2)⁻¹) * p x * P i i j p x + z ^ 2 / (1 + ‖x i - x j‖ * z ^ 2) ^ 2 * p x ^ 2))) x
  · simp only [Pi.add_apply,ct]
    --> ⊢ 2 * Real.pi * (… * p x ^ 2) ≤ -(w i j x * p x * (w i j x * P i i j p x)) + … + (… + …)
    have r0 := hx.pos e
    --> r0 : 0 < ‖x i - x j‖
    have wr : w i j x=‖x i-x j‖⁻¹ := rfl
    generalize ‖x i-x j‖=r at *
    --> r : ℝ;  r0 : 0 < r;  wr : w i j x = r⁻¹
    --> ⊢ 2 * Real.pi * (√((z ^ 2) ^ 2 / Real.pi) ^ 3 * Real.exp (-(z ^ 2) ^ 2 * r ^ 2) * p x ^ 2) ≤ … + (1 / 2 * (w i j x ^ 2 * (2 * M (r * z ^ 2) * p x * P i i j p x + ga (r * z ^ 2) * z ^ 2 * p x ^ 2)) + c / z * (w i j x ^ 2 * (2 * (1 - (1 + r * z ^ 2)⁻¹) * p x * P i i j p x + z ^ 2 / (1 + r * z ^ 2) ^ 2 * p x ^ 2)))
    have g : 2*Real.pi*(√((z^2)^2/Real.pi)^3*Real.exp (-(z^2)^2*r^2))=w i j x^2*ga (r*z^2)*z^2/2 := by
      rw [wr,ga,Real.sqrt_div (by positivity),Real.sqrt_sq (by positivity),show -(z^2)^2*r^2= -(r*z^2)^2 by ring]
      --> ⊢ 2 * Real.pi * ((z ^ 2 / √Real.pi) ^ 3 * Real.exp (-(r * z ^ 2) ^ 2)) = r⁻¹ ^ 2 * (4 / √Real.pi * ((r * z ^ 2) ^ 2 * Real.exp (-(r * z ^ 2) ^ 2))) * z ^ 2 / 2
      field_simp; rw [Real.sq_sqrt Real.pi_pos.le]; /-> ⊢ 2 ^ 2 * Real.pi = Real.pi * 4 -/ ring
    have m := (le_mul_inv_iff₀ (by positivity)).2 (M2 (r*z^2) (by positivity))
    --> m : |1 - M (r * z ^ 2)| ≤ c * (1 + r * z ^ 2)⁻¹
    have y0 : 0 ≤ (1+r*z^2)⁻¹ := by positivity
    have y1 : (1+r*z^2)⁻¹ ≤ 1 := inv_le_one_of_one_le₀ (le_add_of_nonneg_right (by positivity))
    rw [div_eq_mul_inv (z^2),←inv_pow]
    --> ⊢ … ≤ … + (… + c / z * (w i j x ^ 2 * (… + z ^ 2 * (1 + r * z ^ 2)⁻¹ ^ 2 * p x ^ 2)))
    generalize (1+r*z^2)⁻¹=y at *
    --> y : ℝ;  m : |1 - M (r * z ^ 2)| ≤ c * y;  y0 : 0 ≤ y;  y1 : y ≤ 1
    --> ⊢ … ≤ … + (… + c / z * (w i j x ^ 2 * (2 * (1 - y) * p x * P i i j p x + z ^ 2 * y ^ 2 * p x ^ 2)))
    have k (m c U W:ℝ) (c0:0 ≤ c) (h:|m| ≤ c*z*y) : m*U*W ≤ c*(U^2+2*W^2+2*(1-y)*U*W+z^2*y^2*U^2) := by
      have a : 0 ≤ U^2+W^2+2*(1-y)*U*W := by nlinarith [mul_nonneg (sub_nonneg.2 y1) (sq_nonneg (U+W)),mul_nonneg y0 (add_nonneg (sq_nonneg U) (sq_nonneg W))]
      have b : z*y*(|U| *|W|) ≤ W^2+z^2*y^2*U^2 := by
        rw [←sq_abs U,←sq_abs W]; /-> ⊢ z * y * (|U| * |W|) ≤ |W| ^ 2 + z ^ 2 * y ^ 2 * |U| ^ 2 -/ linarith [sq_nonneg (z*y*|U|-|W|),sq_nonneg (z*y*|U|),sq_nonneg |W|]
      have d : m*U*W ≤ |m| *(|U| *|W|) := by rw [←abs_mul,←abs_mul,mul_assoc]; /-> ⊢ m * (U * W) ≤ |m * (U * W)| -/ exact le_abs_self _
      linear_combination d+(|U| *|W|)*h+c*a+c*b
    have := k (1-M (r*z^2)) (c/z) (w i j x*p x) (w i j x*P i i j p x) (by positivity) (by rwa [div_mul_cancel₀ _ z0.ne'])
    --> this : (1 - M (r * z ^ 2)) * (w i j x * p x) * (w i j x * P i i j p x) ≤ c / z * ((w i j x * p x) ^ 2 + 2 * (w i j x * P i i j p x) ^ 2 + 2 * (1 - y) * (w i j x * p x) * (w i j x * P i i j p x) + z ^ 2 * y ^ 2 * (w i j x * p x) ^ 2)
    linear_combination this+p x^2*g
  --> ⊢ ∫ (a : X), ((ct i j p + fun x => c / z * ((w i j x * p x) ^ 2 + 2 * (w i j x * P i i j p x) ^ 2)) + fun x => 1 / 2 * (w i j x ^ 2 * (2 * M (‖x i - x j‖ * z ^ 2) * p x * P i i j p x + ga (‖x i - x j‖ * z ^ 2) * z ^ 2 * p x ^ 2)) + c / z * (w i j x ^ 2 * (2 * (1 - (1 + ‖x i - x j‖ * z ^ 2)⁻¹) * p x * P i i j p x + z ^ 2 / (1 + ‖x i - x j‖ * z ^ 2) ^ 2 * p x ^ 2))) a ≤ (∫ (x : X), ct i j p x) + d
  rw [integral_add' ((ict i j t).add ii) n3.1,n3.2,integral_add' (ict i j t) ii,integral_const_mul,integral_add (by fun_prop) (by fun_prop),integral_const_mul,add_zero]
  --> ⊢ (∫ (a : X), ct i j p a) + c / z * ((∫ (a : X), (w i j a * p a) ^ 2) + 2 * ∫ (a : X), (w i j a * P i i j p a) ^ 2) ≤ (∫ (x : X), ct i j p x) + d
  gcongr; refine le_trans ?_ ha.le
  --> ⊢ c / z * ((∫ (a : X), (w i j a * p a) ^ 2) + 2 * ∫ (a : X), (w i j a * P i i j p a) ^ 2) ≤ c * (A + 2 * B) / z
  rw [mul_div_right_comm]; gcongr; /-> ⊢ ∫ (a : X), (w i j a * p a) ^ 2 ≤ A -/ exacts [hA,hB]
def Pos (F:ℕ→X→ℝ) := ∃ G:ℕ→X→ℝ,(∀ n,Integrable (G n)) ∧ Tendsto (fun n => ∫ x,G n x) atTop (𝓝 0) ∧ ∀ n x,Ap x → G n x ≤ F n x
variable {F G:ℕ→X→ℝ}
lemma Pos.nul (h:∀ n,Nul (F n)) : Pos F := ⟨F,fun n => (h n).1,by simp [(h _).2],by simp⟩
lemma Pos.mono (a:Pos F) (h:∀ n x,Ap x → F n x ≤ G n x) : Pos G := let ⟨g,a,b,c⟩ := a; ⟨g,a,b,fun n x e => (c n x e).trans (h n x e)⟩
lemma Pos.add (a:Pos F) (b:Pos G) : Pos fun n x => F n x+G n x :=
  let ⟨g,a1,a2,a3⟩ := a; let ⟨h,b1,b2,b3⟩ := b
  ⟨fun n x => g n x+h n x,fun n => (a1 n).add (b1 n),by simpa [integral_add (a1 _) (b1 _)] using a2.add b2,fun n x e => add_le_add (a3 n x e) (b3 n x e)⟩
lemma Seq.pos (s:Seq) (h:Bd F) : Pos fun n x => K (s.f n) x*F n x :=
  ⟨_,fun n => (dK (s.t n)).memLp.integrable_mul (h.1 n).memLp,s.small h,fun _ _ _ => le_rfl⟩
def DD (i j:I) (k:Fin 3) (p:X→ℝ) (x:X) := mi i*pd (unitOf i k) p x-mi j*pd (unitOf j k) p x
lemma hyperT (e:i≠j) (t:Test p) (hg:∀ v,HD v g fun x => g' x*rho i j v x) (hf:∀ v,HD v f fun x => f' x*rho i j v x)
    (c1:Cl 0 g) (c2:Cl 1 g') (c3:Cl 1 f) (c4:Cl 2 f') (h:∀ x,Ap x → f x=g' x+2*g x*w i j x) :
    Nul fun x => T p x*(g x*(∑ k,nn i j k x*DD i j k p x)+(mi i+mi j)/2*f x*p x)-
      ((g' x-g x*w i j x)*(∑ k,nn i j k x*DD i j k p x)^2+g x*w i j x*(∑ k,DD i j k p x^2)+(mi i+mi j)/2*f' x*p x*∑ k,nn i j k x*DD i j k p x) := by
  have W (v k) := ((hg v).mul (hdn i j k)).weak ((c1.mul (cln i j k)).mono (by simp)) ((((c2.mul (clr i j v)).mul (cln i j k)).add (c1.mul (cldn i j k v))).mono (by simp))
  --> W : ∀ (v : X) (k : Fin 3), WeakDeriv v (fun x => g x * nn i j k x) fun x => g' x * rho i j v x * nn i j k x + g x * dn i j k v x
  let A := fun x => g x*(∑ k,nn i j k x*DD i j k p x)+(mi i+mi j)/2*f x*p x
  let B := fun k x => ((g' x-g x*w i j x)*(∑ k,nn i j k x*DD i j k p x)+(mi i+mi j)/2*f' x*p x)*nn i j k x+g x*w i j x*DD i j k p x
  have a (v:X) : Nul fun x => pd v (pd v p) x*A x+pd v p x*∑ k,(v i k-v j k)*B k x := by
    have b (l k) := (nul (W v k) (t.pd v) (t.pd (unitOf l k))).add ((nul (W (unitOf l k) k) (t.pd v) (t.pd v)).cm (-1/2))
    refine ((Nul.sum fun k => ((b i k).cm (mi i)).add ((b j k).cm (-mi j))).add ((nul ((hf v).weak (c3.mono (by simp)) (c4.mul (clr i j v))) t (t.pd v)).cm ((mi i+mi j)/2))).cg fun x hx => ?_
    --> x : X;  hx : Ap x  ⊢ (long)
    have c (l k) : pd (unitOf l k) (pd v p) x=pd v (pd (unitOf l k) p) x := pd_comm t.smooth _
    have o := hx.one e
    --> o : dt i j i j x = 1  ⊢ (long)
    simp only [c,dn,rhou,usg,sg,if_true,if_neg e,if_neg e.symm,A,B,h x hx]
    simp only [rho,DD,dt,Fin.sum_univ_three] at o ⊢
    --> o : nn i j 0 x * nn i j 0 x + nn i j 1 x * nn i j 1 x + nn i j 2 x * nn i j 2 x = 1  ⊢ (long)
    push_cast
    linear_combination (-(mi i+mi j)/2*(g' x-g x*w i j x)*pd v p x^2)*o
  refine ((Nul.sum fun b:I×Fin 3 => (a (unitOf b.1 b.2)).cm (mi b.1)).cm (-1)).cg fun x _ => ?_
  --> x : X;  x✝ : Ap x
  --> ⊢ -1 * ∑ i_1, mi i_1.1 * (pd (unitOf i_1.1 i_1.2) (pd (unitOf i_1.1 i_1.2) p) x * A x + pd (unitOf i_1.1 i_1.2) p x * ∑ k, ((unitOf i_1.1 i_1.2 i).ofLp k - (unitOf i_1.1 i_1.2 j).ofLp k) * B k x) = …
  have : ∑ b:I×Fin 3,mi b.1*(pd (unitOf b.1 b.2) p x*∑ k,(unitOf b.1 b.2 i k-unitOf b.1 b.2 j k)*B k x)=∑ k,DD i j k p x*B k x := by
    rw [Fintype.sum_prod_type_right]; congr! 1 with k
    --> k : Fin 3;  a✝ : k ∈ Finset.univ
    --> ⊢ ∑ x_1, mi (x_1, k).1 * (pd (unitOf (x_1, k).1 (x_1, k).2) p x * ∑ k_1, ((unitOf (x_1, k).1 (x_1, k).2 i).ofLp k_1 - (unitOf (x_1, k).1 (x_1, k).2 j).ofLp k_1) * B k_1 x) = DD i j k p x * B k x
    simp only [usg]; /-> ⊢ ∑ x_1, mi x_1 * (pd (unitOf x_1 k) p x * ∑ x_2, (if x_2 = k then ↑(sg x_1 i j) else 0) * B x_2 x) = DD i j k p x * B k x -/ simp [sg,sub_mul,mul_sub,DD,mul_assoc]
  simp only [mul_add (mi _),Finset.sum_add_distrib,this]
  --> ⊢ -1 * (∑ x_1, mi x_1.1 * (pd (unitOf x_1.1 x_1.2) (pd (unitOf x_1.1 x_1.2) p) x * A x) + ∑ k, DD i j k p x * B k x) = …
  simp only [←mul_assoc _ _ (A x),←Finset.sum_mul,T]
  --> ⊢ -1 * ((∑ i, mi i.1 * pd (unitOf i.1 i.2) (pd (unitOf i.1 i.2) p) x) * A x + ∑ k, DD i j k p x * B k x) = (-∑ a, mi a.1 * pd (unitOf a.1 a.2) (pd (unitOf a.1 a.2) p) x) * … - …
  simp only [A,B,Fin.sum_univ_three]; ring
end Z
end
end

-- Module C
section
namespace Z
set_option maxHeartbeats 1600000
open QM MeasureTheory Filter Topology Numerics
inductive Ex
  | c (n:ℤ) (d:ℕ) | u (a b:I) | w (a b:I) | dt (a b c d:I) | lf (id:ℕ) (a b c d e f:I) (p q r:ℕ) | add (a b:Ex) | mul (a b:Ex)
def Ex.z : Ex→Bool | .c (.ofNat 0) _ => true | _ => false
def Ex.o : Ex→Bool | .c (.ofNat 1) 1 => true | _ => false
def zadd (a b:Ex) := bif a.z then b else bif b.z then a else .add a b
def zmul (a b:Ex) := bif a.z then a else bif b.z then b else bif a.o then b else bif b.o then a else .mul a b
instance : Add Ex := ⟨zadd⟩
instance : Mul Ex := ⟨zmul⟩
def ci (n:ℤ) := Ex.c n 1
def dot (a b c d:I) : Ex := if a=b ∨ c=d then ci 0 else if a=c ∧ b=d then ci 1 else if a=d ∧ b=c then ci (-1) else .dt a b c d
noncomputable def ev : Ex→X→ℝ
  | .c n d,_ => n/d | .u a b,x => uu a b x | .w a b,x => w a b x | .dt a b c d,x => dt a b c d x
  | .lf i a b c d e f p q r,x => ∑ m∈Finset.range (zln i),(zco i m*(zex i m 0:ℝ)^p*(zex i m 1:ℝ)^q*(zex i m 2:ℝ)^r)*(uu a b x^zex i m 0*uu c d x^zex i m 1*uu e f x^zex i m 2)
  | .add a b,x => ev a x+ev b x | .mul a b,x => ev a x*ev b x
variable {x:X} {i j k:I} {p:X→ℝ}
lemma evz {a:Ex} (h:a.z) : ev a x=0 := by unfold Ex.z at h; /-> h : (match a with | Ex.c (Int.ofNat 0) d => true | x => false) = true -/ split at h <;> simp_all [ev]
lemma evo {a:Ex} (h:a.o) : ev a x=1 := by unfold Ex.o at h; /-> h : (match a with | Ex.c (Int.ofNat 1) 1 => true | x => false) = true -/ split at h <;> simp_all [ev]
@[simp] lemma eva (a b:Ex) : ev (a+b) x=ev a x+ev b x := by
  change ev (zadd a b) x=_; simp only [zadd,Bool.cond_eq_ite]; /-> ⊢ ev (if a.z = true then b else if b.z = true then a else a.add b) x = ev a x + ev b x -/ split_ifs <;> simp [ev,evz, *]
@[simp] lemma evm (a b:Ex) : ev (a*b) x=ev a x*ev b x := by
  change ev (zmul a b) x=_; simp only [zmul,Bool.cond_eq_ite]; /-> ⊢ ev (if a.z = true then a else if b.z = true then b else if a.o = true then b else if b.o = true then a else a.mul b) x = ev a x * ev b x -/ split_ifs with h h h h <;> first | simp [evz h] | simp [evo h] | rfl
@[simp] lemma evi (n) : ev (ci n) x=n := by simp [ci,ev]
lemma evd (h:Ap x) (a b c d) : ev (dot a b c d) x=dt a b c d x := by
  unfold dot; split_ifs with e f f
  --> e : a = b ∨ c = d  ⊢ ev (ci 0) x = dt a b c d x
  · rcases e with e|e <;> simp [e,dt,nn]
  --> e : ¬(a = b ∨ c = d);  f : a = c ∧ b = d  ⊢ ev (ci 1) x = dt a b c d x
  · obtain ⟨rfl,rfl⟩ := f; /-> e : ¬(a = b ∨ a = b)  ⊢ ev (ci 1) x = dt a b a b x -/ simp [h.one (not_or.1 e).1]
  --> e : ¬(a = b ∨ c = d);  f✝ : ¬(a = c ∧ b = d);  f : a = d ∧ b = c  ⊢ ev (ci (-1)) x = dt a b c d x
  · obtain ⟨rfl,rfl⟩ := f; /-> e : ¬(a = b ∨ b = a);  f : ¬(a = b ∧ b = a)  ⊢ ev (ci (-1)) x = dt a b b a x -/ simpa [dt,nnc a b] using (h.one (not_or.1 e).1).symm
  --> e : ¬(a = b ∨ c = d);  f✝ : ¬(a = c ∧ b = d);  f : ¬(a = d ∧ b = c)
  --> ⊢ ev (Ex.dt a b c d) x = dt a b c d x
  · rfl
def ord : Ex→ℕ | .w .. => 1 | .add a b => max (ord a) (ord b) | .mul a b => ord a+ord b | _ => 0
lemma cle (e:Ex) : Cl (ord e) (ev e) := by
  induction e with
  --> n✝ : ℤ;  d✝ : ℕ  ⊢ Cl (ord (Ex.c n✝ d✝)) (ev (Ex.c n✝ d✝))
  | c => exact Cl.c _
  --> a✝ b✝ : I  ⊢ Cl (ord (Ex.u a✝ b✝)) (ev (Ex.u a✝ b✝))
  | u => exact clu _ _
  --> a✝ b✝ : I  ⊢ Cl (ord (Ex.w a✝ b✝)) (ev (Ex.w a✝ b✝))
  | w => exact clw _ _
  --> a b c d : I  ⊢ Cl (ord (Ex.dt a b c d)) (ev (Ex.dt a b c d))
  | dt a b c d => exact Cl.sum Finset.univ fun k => (cln a b k).mul (cln c d k)
  --> i : ℕ;  a b c d e f : I;  p✝ q✝ r✝ : ℕ
  --> ⊢ Cl (ord (Ex.lf i a b c d e f p✝ q✝ r✝)) (ev (Ex.lf i a b c d e f p✝ q✝ r✝))
  | lf i a b c d e f => exact Cl.sum _ fun m => ((((clu a b).pow _).mul ((clu c d).pow _)).mul ((clu e f).pow _)).cm _
  --> a b : Ex;  h : Cl (ord a) (ev a);  k : Cl (ord b) (ev b)  ⊢ Cl (ord (a.add b)) (ev (a.add b))
  | add a b h k => exact (h.mono (le_max_left ..)).add (k.mono (le_max_right ..))
  --> a b : Ex;  h : Cl (ord a) (ev a);  k : Cl (ord b) (ev b)  ⊢ Cl (ord (a.mul b)) (ev (a.mul b))
  | mul a b h k => exact h.mul k
def De (l i j:I) : Ex→Ex
  | .c .. => ci 0
  | .u a b => ci (-1224*sg l a b)*dot a b i j*Ex.u a b*Ex.u a b
  | .w a b => ci (-sg l a b)*dot a b i j*Ex.w a b*Ex.w a b
  | .dt a b c d => ci (sg l a b)*Ex.w a b*(dot c d i j+ci (-1)*dot a b i j*dot a b c d)+ci (sg l c d)*Ex.w c d*(dot a b i j+ci (-1)*dot c d i j*dot a b c d)
  | .lf n a b c d e f p q r => ci (-1224*sg l a b)*dot a b i j*Ex.u a b*Ex.lf n a b c d e f (p+1) q r+ci (-1224*sg l c d)*dot c d i j*Ex.u c d*Ex.lf n a b c d e f p (q+1) r+ci (-1224*sg l e f)*dot e f i j*Ex.u e f*Ex.lf n a b c d e f p q (r+1)
  | .add a b => De l i j a+De l i j b
  | .mul a b => De l i j a*b+a*De l i j b
lemma exD (e:Ex) : ∃ d:X→X→ℝ,(∀ v,HD v (ev e) (d v)) ∧ (∀ v,Cl (ord e+1) (d v)) ∧ ∀ l i j x,Ap x → ∑ k,nn i j k x*d (unitOf l k) x=ev (De l i j e) x := by
  induction e with
  --> n✝ : ℤ;  d✝ : ℕ
  --> ⊢ ∃ d, (∀ (v : X), HD v (ev (Ex.c n✝ d✝)) (d v)) ∧ (∀ (v : X), Cl (ord (Ex.c n✝ d✝) + 1) (d v)) ∧ ∀ (l : Fin 5) (i j : I) (x : X), Ap x → ∑ k, nn i j k x * d (unitOf l k) x = ev (De l i j (Ex.c n✝ d✝)) x
  | c => exact ⟨_,fun v => HD.c _,fun v => Cl.c _,by simp [De]⟩
  --> a b : I
  --> ⊢ ∃ d, (∀ (v : X), HD v (ev (Ex.u a b)) (d v)) ∧ (∀ (v : X), Cl (ord (Ex.u a b) + 1) (d v)) ∧ ∀ (l : Fin 5) (i j : I) (x : X), Ap x → ∑ k, nn i j k x * d (unitOf l k) x = ev (De l i j (Ex.u a b)) x
  | u a b => exact ⟨_,fun v => hdu a b,fun v => ((cllu a b v).mul (clu a b)).mono (by simp),fun l i j x h => by simp [De,evd h,ev,lu,rhou,dt,Fin.sum_univ_three]; /-> l : Fin 5;  i j : I;  x : X;  h : Ap x  ⊢ -(nn i j 2 x * (1224 * (uu a b x * (↑(sg l a b) * nn a b 2 x)) * uu a b x)) + (-(nn i j 1 x * (1224 * (uu a b x * (↑(sg l a b) * nn a b 1 x)) * uu a b x)) + -(nn i j 0 x * (1224 * (uu a b x * (↑(sg l a b) * nn a b 0 x)) * uu a b x))) = -(1224 * ↑(sg l a b) * (nn a b 0 x * nn i j 0 x + nn a b 1 x * nn i j 1 x + nn a b 2 x * nn i j 2 x) * uu a b x * uu a b x) -/ ring⟩
  --> a b : I
  --> ⊢ ∃ d, (∀ (v : X), HD v (ev (Ex.w a b)) (d v)) ∧ (∀ (v : X), Cl (ord (Ex.w a b) + 1) (d v)) ∧ ∀ (l : Fin 5) (i j : I) (x : X), Ap x → ∑ k, nn i j k x * d (unitOf l k) x = ev (De l i j (Ex.w a b)) x
  | w a b => exact ⟨_,fun v => hdw a b,fun v => (((clw a b).mul (clw a b)).mul (clr a b v)).cm _,fun l i j x h => by simp [De,evd h,ev,rhou,dt,Fin.sum_univ_three]; /-> l : Fin 5;  i j : I;  x : X;  h : Ap x  ⊢ -(nn i j 2 x * (w a b x * w a b x * (↑(sg l a b) * nn a b 2 x))) + (-(nn i j 1 x * (w a b x * w a b x * (↑(sg l a b) * nn a b 1 x))) + -(nn i j 0 x * (w a b x * w a b x * (↑(sg l a b) * nn a b 0 x)))) = -(↑(sg l a b) * (nn a b 0 x * nn i j 0 x + nn a b 1 x * nn i j 1 x + nn a b 2 x * nn i j 2 x) * w a b x * w a b x) -/ ring⟩
  --> a b c d : I
  --> ⊢ ∃ d_1, (∀ (v : X), HD v (ev (Ex.dt a b c d)) (d_1 v)) ∧ (∀ (v : X), Cl (ord (Ex.dt a b c d) + 1) (d_1 v)) ∧ ∀ (l : Fin 5) (i j : I) (x : X), Ap x → ∑ k, nn i j k x * d_1 (unitOf l k) x = ev (De l i j (Ex.dt a b c d)) x
  | dt a b c d => exact ⟨_,fun v => HD.sum Finset.univ fun k => (hdn a b k).mul (hdn c d k),fun v => Cl.sum Finset.univ fun k => ((cldn a b k v).mul (cln c d k)).add ((cln a b k).mul (cldn c d k v)),fun l i j x h => by simp [De,evd h,ev,dn,usg,rhou,dt,Fin.sum_univ_three]; /-> l : Fin 5;  i j : I;  x : X;  h : Ap x  ⊢ (long) -/ ring⟩
  | lf n a b c d e f p q r =>
    --> n : ℕ;  a b c d e f : I;  p q r : ℕ
    --> ⊢ ∃ d_1, (∀ (v : X), HD v (ev (Ex.lf n a b c d e f p q r)) (d_1 v)) ∧ (∀ (v : X), Cl (ord (Ex.lf n a b c d e f p q r) + 1) (d_1 v)) ∧ ∀ (l : Fin 5) (i j : I) (x : X), Ap x → ∑ k, nn i j k x * d_1 (unitOf l k) x = ev (De l i j (Ex.lf n a b c d e f p q r)) x
    refine ⟨fun v x => lu a b v x*ev (.lf n a b c d e f (p+1) q r) x+lu c d v x*ev (.lf n a b c d e f p (q+1) r) x+lu e f v x*ev (.lf n a b c d e f p q (r+1)) x,fun v => ?_,fun v => ?_,fun l i j x h => ?_⟩
    --> v : X
    --> ⊢ HD v (ev (Ex.lf n a b c d e f p q r)) ((fun v x => lu a b v x * ev (Ex.lf n a b c d e f (p + 1) q r) x + lu c d v x * ev (Ex.lf n a b c d e f p (q + 1) r) x + lu e f v x * ev (Ex.lf n a b c d e f p q (r + 1)) x) v)
    · refine (HD.sum _ fun m => (HD.c _).mul (((hdp a b _).mul (hdp c d _)).mul (hdp e f _))).cg fun x => ?_
      --> x : X  ⊢ (long)
      simp only [ev,Finset.mul_sum,←Finset.sum_add_distrib]; congr! 1; /-> a✝ : x✝ ∈ Finset.range (zln n)  ⊢ (long) -/ ring
    --> v : X
    --> ⊢ Cl … ((fun v x => lu a b v x * ev (Ex.lf n a b c d e f (p + 1) q r) x + lu c d v x * ev (Ex.lf n a b c d e f p (q + 1) r) x + lu e f v x * ev (Ex.lf n a b c d e f p q (r + 1)) x) v)
    · refine .add (.add ?_ ?_) ?_ <;> exact ((cllu _ _ v).mul (cle _)).mono (by simp [ord])
    --> l : Fin 5;  i j : I;  x : X;  h : Ap x
    --> ⊢ ∑ k, nn i j k x * (fun v x => lu a b v x * ev (Ex.lf n a b c d e f (p + 1) q r) x + lu c d v x * ev (Ex.lf n a b c d e f p (q + 1) r) x + lu e f v x * ev (Ex.lf n a b c d e f p q (r + 1)) x) (unitOf l k) x = …
    · simp [De,evd h,ev.eq_2,lu,rhou,dt,Fin.sum_univ_three]; ring
  | add a b h k =>
    --> a b : Ex
    --> h : ∃ d, (∀ (v : X), HD v (ev a) (d v)) ∧ (∀ (v : X), Cl (ord a + 1) (d v)) ∧ ∀ (l : Fin 5) (i j : I) (x : X), Ap x → ∑ k, nn i j k x * d (unitOf l k) x = ev (De l i j a) x
    --> k : ∃ d, (∀ (v : X), HD v (ev b) (d v)) ∧ (∀ (v : X), Cl (ord b + 1) (d v)) ∧ ∀ (l : Fin 5) (i j : I) (x : X), Ap x → ∑ k, nn i j k x * d (unitOf l k) x = ev (De l i j b) x
    --> ⊢ ∃ d, (∀ (v : X), HD v (ev (a.add b)) (d v)) ∧ (∀ (v : X), Cl (ord (a.add b) + 1) (d v)) ∧ ∀ (l : Fin 5) (i j : I) (x : X), Ap x → ∑ k, nn i j k x * d (unitOf l k) x = ev (De l i j (a.add b)) x
    obtain ⟨d,h1,h2,h3⟩ := h; obtain ⟨e,k1,k2,k3⟩ := k
    --> d : X → X → ℝ;  h1 : ∀ (v : X), HD v (ev a) (d v);  h2 : ∀ (v : X), Cl (ord a + 1) (d v)
    --> h3 : ∀ (l : Fin 5) (i j : I) (x : X), Ap x → ∑ k, nn i j k x * d (unitOf l k) x = ev (De l i j a) x
    --> e : X → X → ℝ;  k1 : ∀ (v : X), HD v (ev b) (e v);  k2 : ∀ (v : X), Cl (ord b + 1) (e v)
    --> k3 : ∀ (l : Fin 5) (i j : I) (x : X), Ap x → ∑ k, nn i j k x * e (unitOf l k) x = ev (De l i j b) x
    exact ⟨_,fun v => (h1 v).add (k1 v),fun v => ((h2 v).mono (by simp [ord])).add ((k2 v).mono (by simp [ord])),fun l i j x h => by simp only [De,eva,←h3 l i j x h,←k3 l i j x h,Fin.sum_univ_three]; /-> l : Fin 5;  i j : I;  x : X;  h : Ap x  ⊢ nn i j 0 x * (d (unitOf l 0) x + e (unitOf l 0) x) + nn i j 1 x * (d (unitOf l 1) x + e (unitOf l 1) x) + nn i j 2 x * (d (unitOf l 2) x + e (unitOf l 2) x) = nn i j 0 x * d (unitOf l 0) x + nn i j 1 x * d (unitOf l 1) x + nn i j 2 x * d (unitOf l 2) x + (nn i j 0 x * e (unitOf l 0) x + nn i j 1 x * e (unitOf l 1) x + nn i j 2 x * e (unitOf l 2) x) -/ ring⟩
  | mul a b h k =>
    --> a b : Ex
    --> h : ∃ d, (∀ (v : X), HD v (ev a) (d v)) ∧ (∀ (v : X), Cl (ord a + 1) (d v)) ∧ ∀ (l : Fin 5) (i j : I) (x : X), Ap x → ∑ k, nn i j k x * d (unitOf l k) x = ev (De l i j a) x
    --> k : ∃ d, (∀ (v : X), HD v (ev b) (d v)) ∧ (∀ (v : X), Cl (ord b + 1) (d v)) ∧ ∀ (l : Fin 5) (i j : I) (x : X), Ap x → ∑ k, nn i j k x * d (unitOf l k) x = ev (De l i j b) x
    --> ⊢ ∃ d, (∀ (v : X), HD v (ev (a.mul b)) (d v)) ∧ (∀ (v : X), Cl (ord (a.mul b) + 1) (d v)) ∧ ∀ (l : Fin 5) (i j : I) (x : X), Ap x → ∑ k, nn i j k x * d (unitOf l k) x = ev (De l i j (a.mul b)) x
    obtain ⟨d,h1,h2,h3⟩ := h; obtain ⟨e,k1,k2,k3⟩ := k
    --> d : X → X → ℝ;  h1 : ∀ (v : X), HD v (ev a) (d v);  h2 : ∀ (v : X), Cl (ord a + 1) (d v)
    --> h3 : ∀ (l : Fin 5) (i j : I) (x : X), Ap x → ∑ k, nn i j k x * d (unitOf l k) x = ev (De l i j a) x
    --> e : X → X → ℝ;  k1 : ∀ (v : X), HD v (ev b) (e v);  k2 : ∀ (v : X), Cl (ord b + 1) (e v)
    --> k3 : ∀ (l : Fin 5) (i j : I) (x : X), Ap x → ∑ k, nn i j k x * e (unitOf l k) x = ev (De l i j b) x
    exact ⟨_,fun v => (h1 v).mul (k1 v),fun v => (((h2 v).mul (cle b)).mono (by simp only [ord]; omega)).add ((cle a).mul (k2 v)),fun l i j x h => by simp only [De,eva,evm,←h3 l i j x h,←k3 l i j x h,Fin.sum_univ_three]; ring⟩
def dv (l i j:I) (f:Ex) := De l i j f+ci (2*sg l i j)*Ex.w i j*f
lemma atom (t:Test p) (f:Ex) (o:ord f ≤ 1) (l) (e:i≠j) : Nul fun x => 2*ev f x*p x*P l i j p x+ev (dv l i j f) x*p x^2 := by
  obtain ⟨d,a,b,c⟩ := exD f
  --> d : X → X → ℝ;  a : ∀ (v : X), HD v (ev f) (d v);  b : ∀ (v : X), Cl (ord f + 1) (d v)
  --> c : ∀ (l : Fin 5) (i j : I) (x : X), Ap x → ∑ k, nn i j k x * d (unitOf l k) x = ev (De l i j f) x
  exact (atom0 a ((cle f).mono o) (fun v => (b v).mono (by omega)) t l e).cg fun x h => by simp [c _ _ _ x h,dv,ev]
def Rad (i j:I) : Ex→Bool
  | .c .. => true | .u a b | .w a b => a=i ∧ b=j | .dt .. => false | .lf _ a b c d e f .. => (a=i ∧ b=j ∨ a=b) ∧ c=d ∧ e=f
  | .add a b | .mul a b => Rad i j a && Rad i j b
lemma radD (n:i≠j) (e:Ex) (h:Rad i j e) (v) : HD v (ev e) fun x => ev (De i i j e) x*rho i j v x := by
  induction e <;> simp [Rad] at h
  --> n✝ : ℤ;  d✝ : ℕ;  h : True
  --> ⊢ HD v (ev (Ex.c n✝ d✝)) fun x => ev (De i i j (Ex.c n✝ d✝)) x * rho i j v x
  case c => exact (HD.c _).cg (by simp [De])
  --> h : a✝ = i ∧ b✝ = j  ⊢ HD v (ev (Ex.u a✝ b✝)) fun x => ev (De i i j (Ex.u a✝ b✝)) x * rho i j v x
  case u a b => rw [h.1,h.2]; /-> a b : I;  h : a = i ∧ b = j  ⊢ HD v (ev (Ex.u i j)) fun x => ev (De i i j (Ex.u i j)) x * rho i j v x -/ exact (hdu i j).cg fun x => by simp [De,sg,dot,n,n.symm,ev,lu]; /-> x : X  ⊢ 1224 * (uu i j x * rho i j v x) * uu i j x = 1224 * uu i j x * uu i j x * rho i j v x -/ ring
  --> h : a✝ = i ∧ b✝ = j  ⊢ HD v (ev (Ex.w a✝ b✝)) fun x => ev (De i i j (Ex.w a✝ b✝)) x * rho i j v x
  case w a b => rw [h.1,h.2]; /-> a b : I;  h : a = i ∧ b = j  ⊢ HD v (ev (Ex.w i j)) fun x => ev (De i i j (Ex.w i j)) x * rho i j v x -/ exact (hdw i j).cg fun x => by simp [De,sg,dot,n,n.symm,ev]
  --> id✝ p✝ q✝ r✝ : ℕ;  h : (a✝ = i ∧ b✝ = j ∨ a✝ = b✝) ∧ c✝ = d✝ ∧ e✝ = f✝
  --> ⊢ HD v (ev (Ex.lf id✝ a✝ b✝ c✝ d✝ e✝ f✝ p✝ q✝ r✝)) fun x => ev (De i i j (Ex.lf id✝ a✝ b✝ c✝ d✝ e✝ f✝ p✝ q✝ r✝)) x * rho i j v x
  case lf id a b c d e f p q r =>
    --> id : ℕ;  a b c d e f : I;  p q r : ℕ;  h : (a = i ∧ b = j ∨ a = b) ∧ c = d ∧ e = f
    --> ⊢ HD v (ev (Ex.lf id a b c d e f p q r)) fun x => ev (De i i j (Ex.lf id a b c d e f p q r)) x * rho i j v x
    obtain ⟨h,rfl,rfl⟩ := h
    --> h : a = i ∧ b = j ∨ a = b
    --> ⊢ HD v (ev (Ex.lf id a b c c e e p q r)) fun x => ev (De i i j (Ex.lf id a b c c e e p q r)) x * rho i j v x
    refine (HD.sum _ fun m => (HD.c _).mul (((hdp a b _).mul (hdp c c _)).mul (hdp e e _))).cg fun x => ?_
    --> x : X  ⊢ (long)
    have z (c) : rho c c v x=0 := by simp [rho]
    rcases h with ⟨rfl,rfl⟩|rfl
    swap
    · simp [De,sg,lu,z]
    --> n : a ≠ b  ⊢ (long)
    simp [De,sg,dot,n,n.symm,ev,lu,z,Finset.mul_sum,Finset.sum_mul]; congr! 1; ring
  --> a_ih✝ : Rad i j a✝ = true → HD v (ev a✝) fun x => ev (De i i j a✝) x * rho i j v x
  --> b_ih✝ : Rad i j b✝ = true → HD v (ev b✝) fun x => ev (De i i j b✝) x * rho i j v x
  --> h : Rad i j a✝ = true ∧ Rad i j b✝ = true
  --> ⊢ HD v (ev (a✝.add b✝)) fun x => ev (De i i j (a✝.add b✝)) x * rho i j v x
  case add a b s t => exact ((s h.1).add (t h.2)).cg fun x => by simp [De]; /-> a b : Ex;  s : Rad i j a = true → HD v (ev a) fun x => ev (De i i j a) x * rho i j v x;  t : Rad i j b = true → HD v (ev b) fun x => ev (De i i j b) x * rho i j v x;  h : Rad i j a = true ∧ Rad i j b = true;  x : X  ⊢ ev (De i i j a) x * rho i j v x + ev (De i i j b) x * rho i j v x = (ev (De i i j a) x + ev (De i i j b) x) * rho i j v x -/ ring
  --> a_ih✝ : Rad i j a✝ = true → HD v (ev a✝) fun x => ev (De i i j a✝) x * rho i j v x
  --> b_ih✝ : Rad i j b✝ = true → HD v (ev b✝) fun x => ev (De i i j b✝) x * rho i j v x
  --> h : Rad i j a✝ = true ∧ Rad i j b✝ = true
  --> ⊢ HD v (ev (a✝.mul b✝)) fun x => ev (De i i j (a✝.mul b✝)) x * rho i j v x
  case mul a b s t => exact ((s h.1).mul (t h.2)).cg fun x => by simp [De]; /-> a b : Ex;  s : Rad i j a = true → HD v (ev a) fun x => ev (De i i j a) x * rho i j v x;  t : Rad i j b = true → HD v (ev b) fun x => ev (De i i j b) x * rho i j v x;  h : Rad i j a = true ∧ Rad i j b = true;  x : X  ⊢ ev (De i i j a) x * rho i j v x * ev b x + ev a x * (ev (De i i j b) x * rho i j v x) = (ev (De i i j a) x * ev b x + ev a x * ev (De i i j b) x) * rho i j v x -/ ring
def me (i:I) : Ex := if i=0 then .c 10 9661 else if i=1 then .c 100000 183615267 else .c 100000 367048297
@[simp] lemma evme : ev (me i) x=mi i := by fin_cases i <;> simp [me,ev,mi,particles,moving] <;> norm_num
structure Sq where (W a b c:Ex)
def Sq.ok (s:Sq) : Bool := ord (s.W*s.a) ≤ 1 ∧ ord (s.W*s.b) ≤ 1 ∧ ord (s.W*s.c) ≤ 1
def Sq.d (s:Sq) (l i j k:I) := dv l i j (s.W*s.a)+dv l i k (s.W*s.b)+dv l j k (s.W*s.c)
def Sq.E (s:Sq) (A B:Ex) (i j k:I) := A*s.d i i j k+ci (-1)*(B*s.d j i j k+s.W*(s.a*(s.a+ci 2*(s.b*dot i j i k+s.c*dot i j j k))+s.b*(s.b+ci 2*s.c*dot i k j k)+s.c*s.c))
noncomputable def Sq.F (s:Sq) (i j k:I) (m x) := ev s.a x*nn i j m x+ev s.b x*nn i k m x+ev s.c x*nn j k m x
def NN (e:Ex) := ∀ x,Ap x → 0 ≤ ev e x
variable (S:Seq)
lemma sqr (s:Sq) (A B:Ex) {α β:ℝ} (hA:∀ x,ev A x=α) (hB:∀ x,ev B x=β) (o:s.ok) (W:NN s.W) (a:i≠j) (b:i≠k) (c:j≠k) (Y:ℕ→Fin 3→X→ℝ)
    (h:∀ n x,Ap x → ∑ m,s.F i j k m x*Y n m x=∑ m,s.F i j k m x*(ev A x*pd (unitOf i m) (S.f n) x-ev B x*pd (unitOf j m) (S.f n) x)) :
    Pos fun n x => ev s.W x*(∑ m,Y n m x^2)-ev (s.E A B i j k) x*S.f n x^2 := by
  simp only [Sq.ok,decide_eq_true_eq] at o
  --> o : ord (s.W * s.a) ≤ 1 ∧ ord (s.W * s.b) ≤ 1 ∧ ord (s.W * s.c) ≤ 1
  have z (n l) := ((atom (S.t n) _ o.1 l a).add (atom (S.t n) _ o.2.1 l b)).add (atom (S.t n) _ o.2.2 l c)
  --> z : ∀ (n : ℕ) (l : I), Nul fun x => 2 * ev (s.W * s.a) x * S.f n x * P l i j (S.f n) x + ev (dv l i j (s.W * s.a)) x * S.f n x ^ 2 + (2 * ev (s.W * s.b) x * S.f n x * P l i k (S.f n) x + ev (dv l i k (s.W * s.b)) x * S.f n x ^ 2) + (2 * ev (s.W * s.c) x * S.f n x * P l j k (S.f n) x + ev (dv l j k (s.W * s.c)) x * S.f n x ^ 2)
  refine (Pos.nul fun n => ((z n i).cm (-α)).add ((z n j).cm β)).mono fun n x hx => ?_
  --> n : ℕ;  x : X;  hx : Ap x  ⊢ (long)
  have e := h n x hx
  --> e : ∑ m, s.F i j k m x * Y n m x = ∑ m, s.F i j k m x * (ev A x * pd (unitOf i m) (S.f n) x - ev B x * pd (unitOf j m) (S.f n) x)
  --> ⊢ (long)
  have u := mul_nonneg (W x hx) (show 0 ≤ ∑ m,(Y n m x+s.F i j k m x*S.f n x)^2 by positivity)
  --> u : 0 ≤ ev s.W x * ∑ m, (Y n m x + s.F i j k m x * S.f n x) ^ 2  ⊢ (long)
  have a := hx.one a; have b := hx.one b; have c := hx.one c
  --> a : dt i j i j x = 1;  b : dt i k i k x = 1;  c : dt j k j k x = 1  ⊢ (long)
  simp only [Sq.E,Sq.d,Sq.F,eva,evm,evi,evd hx,dt,P,hA,hB,Fin.sum_univ_three] at e u a b c ⊢
  --> u : 0 ≤ ev s.W x * ((Y n 0 x + (ev s.a x * nn i j 0 x + ev s.b x * nn i k 0 x + ev s.c x * nn j k 0 x) * S.f n x) ^ 2 + (Y n 1 x + (ev s.a x * nn i j 1 x + ev s.b x * nn i k 1 x + ev s.c x * nn j k 1 x) * S.f n x) ^ 2 + (Y n 2 x + (ev s.a x * nn i j 2 x + ev s.b x * nn i k 2 x + ev s.c x * nn j k 2 x) * S.f n x) ^ 2)
  --> a : nn i j 0 x * nn i j 0 x + nn i j 1 x * nn i j 1 x + nn i j 2 x * nn i j 2 x = 1
  --> b : nn i k 0 x * nn i k 0 x + nn i k 1 x * nn i k 1 x + nn i k 2 x * nn i k 2 x = 1
  --> c : nn j k 0 x * nn j k 0 x + nn j k 1 x * nn j k 1 x + nn j k 2 x * nn j k 2 x = 1  ⊢ (long)
  push_cast
  linear_combination u+2*ev s.W x*S.f n x*e+ev s.W x*S.f n x^2*(ev s.a x^2*a+ev s.b x^2*b+ev s.c x^2*c)
def ty (i:I) := min i.val 2
def idx (n:ℕ) (i j k:I) := 27*n+9*ty i+3*ty j+ty k
def L3 (n i j k) := Ex.lf (idx n i j k) i j i k j k 0 0 0
def L1 (n i j k) := Ex.lf (idx n i j k) i j 0 0 0 0 0 0 0
def L0 (n i j k) := Ex.lf (idx n i j k) 0 0 0 0 0 0 0 0 0
noncomputable def l0 (n i j k) := ev (L0 n i j k) 0
@[simp] lemma ev0 (n i j k) : ev (L0 n i j k) x=l0 n i j k := by simp [l0,L0,ev,uu]
def sT (i j k:I) : Sq := ⟨L1 4 i j k*Ex.w i j,ci (-1)*(dot i j i k*L3 5 i j k+dot i j j k*L3 6 i j k),L3 5 i j k+ci (-1)*dot i j j k*L3 7 i j k,L3 6 i j k+dot i j i k*L3 7 i j k⟩
def sR (i j k:I) : Sq := ⟨L1 8 i j k,L3 9 i j k+Ex.w i j*L3 10 i j k+dot i j i k*L3 11 i j k+dot i j j k*L3 12 i j k,ci 0,ci 0⟩
def sF (i j k:I) : Sq := ⟨L0 13 i j k,L3 14 i j k+Ex.w i j*L3 15 i j k,L3 16 i j k+Ex.w i k*L3 17 i j k,ci 0⟩
def gg (i j:I) := L0 2 i j 0+(ci 1+ci (-1)*Ex.u i j)*L1 3 i j 0
def d1 (i j:I) := De i i j (gg i j)+ci 2448*Ex.u i j*L1 3 i j 0
def sp (i j:I) (m:Fin 3) : I := ((List.finRange 5).filter fun k => k≠i ∧ k≠j).getD m 0
def s3 (f:Fin 3→Ex) := f 0+f 1+f 2
def VE : Ex := ((List.finRange 5).flatMap fun i => ((List.finRange 5).filter (· < i)).map fun j => Ex.mul (.c (q i*q j) 1) (.w j i)).foldr .add (.c 0 1)
def fr (i j k:I) := ci (q i*q k)*Ex.w i k*Ex.w i k*dot i k i j
lemma VEe : VE=(.add (.mul (.c (1) 1) (.w 0 1)) (.add (.mul (.c (-1) 1) (.w 0 2)) (.add (.mul (.c (-1) 1) (.w 1 2)) (.add (.mul (.c (-1) 1) (.w 0 3)) (.add (.mul (.c (-1) 1) (.w 1 3)) (.add (.mul (.c (1) 1) (.w 2 3)) (.add (.mul (.c (-1) 1) (.w 0 4)) (.add (.mul (.c (-1) 1) (.w 1 4)) (.add (.mul (.c (1) 1) (.w 2 4)) (.add (.mul (.c (1) 1) (.w 3 4)) (.c 0 1))))))))))) := by rfl
lemma evV : ev VE x=V x := by
  simp only [Veq,←Finset.filter_gt_eq_Iio,Finset.sum_filter,Fin.sum_univ_five]
  simp [VEe,ev,q,wc]; /-> ⊢ w 0 1 x + (-w 0 2 x + (-w 1 2 x + (-w 0 3 x + (-w 1 3 x + (w 2 3 x + (-w 0 4 x + (-w 1 4 x + (w 2 4 x + w 3 4 x)))))))) = w 0 1 x + (-w 0 2 x + -w 1 2 x) + (-w 0 3 x + -w 1 3 x + w 2 3 x) + (-w 0 4 x + -w 1 4 x + w 2 4 x + w 3 4 x) -/ ring
lemma force (e:i≠j) (h:Ap x) : ev (De i i j VE) x= -(ev (fr i j j) x+∑ m,ev (fr i j (sp i j m)) x) := by
  have a (f:I→ℝ) : f j+∑ m,f (sp i j m)=∑ k,f k-f i := by
    have := ((by decide +kernel : ∀ i j:I,i≠j → [i,j,sp i j 0,sp i j 1,sp i j 2].Perm [0,1,2,3,4]) i j e |>.map f).sum_eq
    --> this : (List.map f [i, j, sp i j 0, sp i j 1, sp i j 2]).sum = (List.map f [0, 1, 2, 3, 4]).sum
    simp [Fin.sum_univ_three,Fin.sum_univ_five] at this ⊢; /-> this : f i + (f j + (f (sp i j 0) + (f (sp i j 1) + f (sp i j 2)))) = f 0 + (f 1 + (f 2 + (f 3 + f 4)))  ⊢ f j + (f (sp i j 0) + f (sp i j 1) + f (sp i j 2)) = f 0 + f 1 + f 2 + f 3 + f 4 - f i -/ linarith
  rw [a fun k => ev (fr i j k) x]
  --> ⊢ ev (De i i j VE) x = -(∑ k, ev (fr i j k) x - ev (fr i j i) x)
  have b (a b:I) : dt a b i j x= -dt b a i j x := by simp [dt,nnc b a]
  have c (a) : w a a x=0 := by simp [w]
  simp only [VEe,De,eva,evm,evi,evd h,ev,fr,Fin.sum_univ_five]
  obtain rfl|rfl|rfl|rfl|rfl := (by decide : ∀ i:I,i=0 ∨ i=1 ∨ i=2 ∨ i=3 ∨ i=4) i
  --> e : 0 ≠ j;  a : ∀ (f : I → ℝ), f j + ∑ m, f (sp 0 j m) = ∑ k, f k - f 0
  --> b : ∀ (a b : I), dt a b 0 j x = -dt b a 0 j x  ⊢ (long)
  all_goals simp [sg,q,wc,c,b 1 0,b 2 0,b 2 1,b 3 0,b 3 1,b 3 2,b 4 0,b 4 1,b 4 2,b 4 3]; ring
def Eh (i j k:I) := gg i j*(me i*(Ex.c 1 3*fr i j j+fr i j k)+me j*(Ex.c 1 3*fr j i i+fr j i k))+
  Ex.c (-1) 12*(me i+me j)*(me i*dv i i j (De i i j (d1 i j))+me j*dv j j i (De i i j (d1 i j)))
def okH (i j:I) := Rad i j (gg i j) ∧ Rad i j (d1 i j) ∧ ord (gg i j) ≤ 0 ∧ ord (De i i j (gg i j)) ≤ 1 ∧ ord (d1 i j) ≤ 1 ∧ ord (De i i j (d1 i j)) ≤ 1 ∧ ord (.mul VE (gg i j)) ≤ 1 ∧ ∀ m,sp j i m=sp i j m
lemma hyper (e:i≠j) : Pos fun n x => (ev (De i i j (gg i j)) x-ev (gg i j) x*w i j x)*(∑ k,nn i j k x*DD i j k (S.f n) x)^2*(-1)-ev (gg i j) x*w i j x*(∑ k,DD i j k (S.f n) x^2)
    -(∑ m,ev (Eh i j (sp i j m)) x)*S.f n x^2-(mi i+mi j)*l0 2 i j 0*(mi i*ct i j (S.f n) x+mi j*ct j i (S.f n) x) := by
  obtain ⟨r1,r2,o1,o2,o3,o4,o5,sy⟩ : okH i j := by unfold okH; revert i j; /-> ⊢ ∀ {i j : I}, i ≠ j → Rad i j (gg i j) = true ∧ Rad i j (d1 i j) = true ∧ ord (gg i j) ≤ 0 ∧ ord (De i i j (gg i j)) ≤ 1 ∧ ord (d1 i j) ≤ 1 ∧ ord (De i i j (d1 i j)) ≤ 1 ∧ ord (VE.mul (gg i j)) ≤ 1 ∧ ∀ (m : Fin 3), sp j i m = sp i j m -/ decide +kernel
  have cg := (cle _).mono o1
  --> cg : Cl 0 (ev (gg i j))
  have cf := ((cle _).mono o3).add ((clw i j).cm (2*l0 2 i j 0))
  --> cf : Cl 1 fun x => ev (d1 i j) x + 2 * l0 2 i j 0 * w i j x
  have hf : ∀ x,Ap x → ev (d1 i j) x+2*l0 2 i j 0*w i j x=ev (De i i j (gg i j)) x+2*ev (gg i j) x*w i j x := (fun x h => by
      --> x : X;  h : Ap x
      --> ⊢ ev (d1 i j) x + 2 * l0 2 i j 0 * w i j x = ev (De i i j (gg i j)) x + 2 * ev (gg i j) x * w i j x
      have := h.pos e
      --> this : 0 < ‖x i - x j‖
      simp only [d1,eva,add_assoc]; congr 1; simp only [gg,eva,evm,evi,ev0]; simp only [ev.eq_2,uu,w]; push_cast; field_simp; /-> ⊢ 2448 * ‖x i - x j‖ * ev (L1 3 i j 0) x + (1 + 1224 * ‖x i - x j‖) * 2 * l0 2 i j 0 = 2 * ((1 + 1224 * ‖x i - x j‖) * l0 2 i j 0 + ev (L1 3 i j 0) x * (1 + 1224 * ‖x i - x j‖ + -1)) -/ ring)
  have a (n) := hyperT e (S.t n) (radD e _ r1) (fun v => ((radD e _ r2 v).add ((HD.c (2*l0 2 i j 0)).mul (hdw i j))).cg fun x => by ring) cg ((cle _).mono o2) cf
    (((cle (De i i j (d1 i j))).mono (by omega)).add (((clw i j).mul (clw i j)).cm (-2*l0 2 i j 0))) hf
  have b (k) := (((S.b1 i k).mul (Cl.c (mi i))).add ((S.b1 j k).mul (Cl.c (-mi j)))).mul (cln i j k)
  --> b : ∀ (k : Fin 3), Bd fun n x => nn i j k x * (mi i * pd (unitOf i k) (S.f n) x + -mi j * pd (unitOf j k) (S.f n) x)
  have c := S.pos ((((((b 0).add (b 1)).add (b 2)).mul cg).add (S.bw (cf.cm ((mi i+mi j)/2)))).mul (Cl.c (-2)))
  --> c : Pos fun n x => K (S.f n) x * (-2 * (ev (gg i j) x * (nn i j 0 x * (mi i * pd (unitOf i 0) (S.f n) x + -mi j * pd (unitOf j 0) (S.f n) x) + nn i j 1 x * (mi i * pd (unitOf i 1) (S.f n) x + -mi j * pd (unitOf j 1) (S.f n) x) + nn i j 2 x * (mi i * pd (unitOf i 2) (S.f n) x + -mi j * pd (unitOf j 2) (S.f n) x)) + (mi i + mi j) / 2 * (ev (d1 i j) x + 2 * l0 2 i j 0 * w i j x) * S.f n x))
  have d (n) {a b:I} (e:a≠b) := (((atom (S.t n) _ o5 a e).add ((atom (S.t n) (gg i j) (by omega) a e).cm (-E0))).add ((atom (S.t n) _ o4 a e).cm ((mi i+mi j)/4))).cm (mi a)
  --> d : ∀ (n : ℕ) {a b : I}, a ≠ b → Nul fun x => mi a * (2 * ev (VE.mul (gg i j)) x * S.f n x * P a a b (S.f n) x + ev (dv a a b (VE.mul (gg i j))) x * S.f n x ^ 2 + -E0 * (2 * ev (gg i j) x * S.f n x * P a a b (S.f n) x + ev (dv a a b (gg i j)) x * S.f n x ^ 2) + (mi i + mi j) / 4 * (2 * ev (De i i j (d1 i j)) x * S.f n x * P a a b (S.f n) x + ev (dv a a b (De i i j (d1 i j))) x * S.f n x ^ 2))
  refine (c.add (Pos.nul fun n => ((a n).add (d n e)).add (d n e.symm))).mono fun n x h => le_of_eq ?_
  --> n : ℕ;  x : X;  h : Ap x  ⊢ (long)
  have s : ev (De j j i (gg i j)) x=ev (De i i j (gg i j)) x := by
    obtain ⟨d,d1,-,d2⟩ := exD (gg i j)
    --> d : X → X → ℝ;  d1 : ∀ (v : X), HD v (ev (gg i j)) (d v)
    --> d2 : ∀ (l : Fin 5) (i_1 j_1 : I) (x : X), Ap x → ∑ k, nn i_1 j_1 k x * d (unitOf l k) x = ev (De l i_1 j_1 (gg i j)) x
    rw [←d2 j j i x h]
    --> ⊢ ∑ k, nn j i k x * d (unitOf j k) x = ev (De i i j (gg i j)) x
    have o := h.one e
    --> o : dt i j i j x = 1
    simp only [dt,Fin.sum_univ_three] at o
    --> o : nn i j 0 x * nn i j 0 x + nn i j 1 x * nn i j 1 x + nn i j 2 x * nn i j 2 x = 1
    simp [Fin.sum_univ_three,fun v => (d1 v x h).unique (radD e _ r1 v x h),rhou,sg,e,e.symm,nnc i j]
    --> ⊢ nn i j 0 x * (ev (De i i j (gg i j)) x * nn i j 0 x) + nn i j 1 x * (ev (De i i j (gg i j)) x * nn i j 1 x) + nn i j 2 x * (ev (De i i j (gg i j)) x * nn i j 2 x) = ev (De i i j (gg i j)) x
    linear_combination ev (De i i j (gg i j)) x*o
  simp only [hf x h,evme,Eh,dv,De.eq_7,eva,evm,evi,ev,evV,s,force e h,force e.symm h,sy,sg,if_true,if_neg e,if_neg e.symm,K,ct,P,DD,nnc i j,wc j i,Fin.sum_univ_three]
  push_cast; rw [←sub_eq_zero]; ring_nf
def tau (i j k:I) := L1 18 i j k+Ex.w i j*(L0 19 i j k+Ex.w i j*L0 20 i j k)
def Ep (i j k:I) := (sT i j k).E (me i) (me j) i j k+(sR i j k).E (me i) (me j) i j k+Eh i j k+(tau i j k+Ex.c (-1) 3*s3 (fun m => tau i j (sp i j m))+Ex.c (q i*q j) 3*L0 0 0 0 0*Ex.w i j)
def sideP (i j:I) := [gg i j+ci (-1)*s3 fun m => L1 4 i j (sp i j m),De i i j (gg i j)+ci (-1)*s3 fun m => L1 8 i j (sp i j m)]
lemma pairP (e:i≠j) (h:∀ a∈sideP i j,NN a) (h4:∀ m,NN (L1 4 i j (sp i j m))) (h8:∀ m,NN (L1 8 i j (sp i j m))) :
    Pos fun n x => (l0 0 0 0 0*(q i*q j)*w i j x-∑ m,ev (Ep i j (sp i j m)) x)*S.f n x^2-(mi i+mi j)*l0 2 i j 0*(mi i*ct i j (S.f n) x+mi j*ct j i (S.f n) x) := by
  have o := (by decide +kernel : ∀ i j:I,i≠j → ∀ m,i≠sp i j m ∧ j≠sp i j m ∧ (sT i j (sp i j m)).ok ∧ (sR i j (sp i j m)).ok) i j e
  --> o : ∀ (m : Fin 3), i ≠ sp i j m ∧ j ≠ sp i j m ∧ (sT i j (sp i j m)).ok = true ∧ (sR i j (sp i j m)).ok = true
  let R := fun n x => ∑ k,nn i j k x*DD i j k (S.f n) x
  have a (m) := sqr S _ (me i) (me j) (fun _ => evme) (fun _ => evme) (o m).2.2.1 (fun x h => by simpa [sT,ev] using mul_nonneg (h4 m x h) (w0 i j x)) e (o m).1 (o m).2.1 (fun n k x => DD i j k (S.f n) x-R n x*nn i j k x) (fun n x h => by
    --> m : Fin 3;  n : ℕ;  x : X;  h : Ap x
    --> ⊢ ∑ m_1, (sT i j (sp i j m)).F i j (sp i j m) m_1 x * (DD i j m_1 (S.f n) x - R n x * nn i j m_1 x) = ∑ m_1, (sT i j (sp i j m)).F i j (sp i j m) m_1 x * (ev (me i) x * pd (unitOf i m_1) (S.f n) x - ev (me j) x * pd (unitOf j m_1) (S.f n) x)
    have := h.one e
    --> this : dt i j i j x = 1
    simp only [Sq.F,sT,eva,evm,evi,evd h,evme,DD,dt,Fin.sum_univ_three] at this ⊢; push_cast; /-> this : nn i j 0 x * nn i j 0 x + nn i j 1 x * nn i j 1 x + nn i j 2 x * nn i j 2 x = 1  ⊢ (long) -/ grobner)
  --> a : ∀ (m : Fin 3), Pos fun n x => ev (sT i j (sp i j m)).W x * ∑ m, (DD i j m (S.f n) x - R n x * nn i j m x) ^ 2 - ev ((sT i j (sp i j m)).E (me i) (me j) i j (sp i j m)) x * S.f n x ^ 2
  have b (m) := sqr S _ (me i) (me j) (fun _ => evme) (fun _ => evme) (o m).2.2.2 (h8 m) e (o m).1 (o m).2.1 (fun n k x => R n x*nn i j k x) (fun n x h => by
    --> m : Fin 3;  n : ℕ;  x : X;  h : Ap x
    --> ⊢ ∑ m_1, (sR i j (sp i j m)).F i j (sp i j m) m_1 x * (R n x * nn i j m_1 x) = ∑ m_1, (sR i j (sp i j m)).F i j (sp i j m) m_1 x * (ev (me i) x * pd (unitOf i m_1) (S.f n) x - ev (me j) x * pd (unitOf j m_1) (S.f n) x)
    have := congrArg (·*R n x*ev (sR i j (sp i j m)).a x) (h.one e)
    --> this : dt i j i j x * R n x * ev (sR i j (sp i j m)).a x = 1 * R n x * ev (sR i j (sp i j m)).a x
    simp only [Sq.F,sR,evi,evme,R,DD,dt,Fin.sum_univ_three] at this ⊢; push_cast; linear_combination this)
  --> b : ∀ (m : Fin 3), Pos fun n x => ev (sR i j (sp i j m)).W x * ∑ m, (R n x * nn i j m x) ^ 2 - ev ((sR i j (sp i j m)).E (me i) (me j) i j (sp i j m)) x * S.f n x ^ 2
  have c := fun m => (a m).add (b m)
  --> c : ∀ (m : Fin 3), Pos fun n x => ev (sT i j (sp i j m)).W x * ∑ m, (DD i j m (S.f n) x - R n x * nn i j m x) ^ 2 - ev ((sT i j (sp i j m)).E (me i) (me j) i j (sp i j m)) x * S.f n x ^ 2 + (ev (sR i j (sp i j m)).W x * ∑ m, (R n x * nn i j m x) ^ 2 - ev ((sR i j (sp i j m)).E (me i) (me j) i j (sp i j m)) x * S.f n x ^ 2)
  refine ((hyper S e).add (((c 0).add (c 1)).add (c 2))).mono fun n x hx => ?_
  --> n : ℕ;  x : X;  hx : Ap x  ⊢ (long)
  simp only [sideP,List.forall_mem_cons] at h
  --> h : NN (gg i j + ci (-1) * s3 fun m => L1 4 i j (sp i j m)) ∧ NN (De i i j (gg i j) + ci (-1) * s3 fun m => L1 8 i j (sp i j m)) ∧ ∀ x ∈ [], NN x
  --> ⊢ (long)
  have u := mul_nonneg (mul_nonneg (h.1 x hx) (w0 i j x)) (show 0 ≤ ∑ k,(DD i j k (S.f n) x-R n x*nn i j k x)^2 by positivity)
  --> u : 0 ≤ ev (gg i j + ci (-1) * s3 fun m => L1 4 i j (sp i j m)) x * w i j x * ∑ k, (DD i j k (S.f n) x - R n x * nn i j k x) ^ 2
  --> ⊢ (long)
  have v := mul_nonneg (h.2.1 x hx) (sq_nonneg (R n x))
  --> v : 0 ≤ ev (De i i j (gg i j) + ci (-1) * s3 fun m => L1 8 i j (sp i j m)) x * R n x ^ 2  ⊢ (long)
  have z := congrArg (·*R n x^2) (hx.one e)
  --> z : dt i j i j x * R n x ^ 2 = 1 * R n x ^ 2  ⊢ (long)
  have e1 : ∑ k,(DD i j k (S.f n) x-R n x*nn i j k x)^2=∑ k,DD i j k (S.f n) x^2-R n x^2 := by
    simp only [R,dt,Fin.sum_univ_three] at z ⊢; /-> z : (nn i j 0 x * nn i j 0 x + nn i j 1 x * nn i j 1 x + nn i j 2 x * nn i j 2 x) * (nn i j 0 x * DD i j 0 (S.f n) x + nn i j 1 x * DD i j 1 (S.f n) x + nn i j 2 x * DD i j 2 (S.f n) x) ^ 2 = 1 * (nn i j 0 x * DD i j 0 (S.f n) x + nn i j 1 x * DD i j 1 (S.f n) x + nn i j 2 x * DD i j 2 (S.f n) x) ^ 2  ⊢ (long) -/ linear_combination z
  have e2 : ∑ k,(R n x*nn i j k x)^2=R n x^2 := by
    simp only [dt,Fin.sum_univ_three] at z ⊢; /-> z : (nn i j 0 x * nn i j 0 x + nn i j 1 x * nn i j 1 x + nn i j 2 x * nn i j 2 x) * R n x ^ 2 = 1 * R n x ^ 2  ⊢ (R n x * nn i j 0 x) ^ 2 + (R n x * nn i j 1 x) ^ 2 + (R n x * nn i j 2 x) ^ 2 = R n x ^ 2 -/ linear_combination z
  rw [e1] at u; rw [e1,e2,show ∑ k,nn i j k x*DD i j k (S.f n) x=R n x from rfl]
  --> u : 0 ≤ … * (∑ k, DD i j k (S.f n) x ^ 2 - R n x ^ 2)  ⊢ (long)
  have w1 (k) : (sT i j k).W=L1 4 i j k*Ex.w i j := rfl
  have w2 (k) : (sR i j k).W=L1 8 i j k := rfl
  simp only [Ep,w1,w2,s3,eva,evm,evi,ev0,ev,Fin.sum_univ_three] at u v ⊢
  --> u : 0 ≤ (ev (gg i j) x + ↑(-1) * (ev (L1 4 i j (sp i j 0)) x + ev (L1 4 i j (sp i j 1)) x + ev (L1 4 i j (sp i j 2)) x)) * w i j x * (DD i j 0 (S.f n) x ^ 2 + DD i j 1 (S.f n) x ^ 2 + DD i j 2 (S.f n) x ^ 2 - R n x ^ 2)
  --> v : 0 ≤ (ev (De i i j (gg i j)) x + ↑(-1) * (ev (L1 8 i j (sp i j 0)) x + ev (L1 8 i j (sp i j 1)) x + ev (L1 8 i j (sp i j 2)) x)) * R n x ^ 2
  --> ⊢ (long)
  push_cast at u v ⊢; /-> u : 0 ≤ (ev (gg i j) x + -1 * …) * w i j x * …;  v : 0 ≤ (ev (De i i j (gg i j)) x + -1 * …) * R n x ^ 2  ⊢ (long) -/ linear_combination u+v
def cf (n:ℕ) (i j:I) := L1 (21+2*n) i j 0+L0 (22+2*n) i j 0*Ex.w i j
def Q (a b c:Ex) := Ex.c (-1) 3*(a*a+b*b)+ci (-2)*a*b*c
def fst1 (n:ℕ) : ℤ := if n=0 then 1 else 0
def Ec1 (n:ℕ) (i j k:I) := Q (cf n i j) (cf n i k) (ci 1)+Q (cf (n+3) i j) (cf (n+3) i k) (dot i j i k)+Ex.c (fst1 n) 3*(dv i i j (cf (n+3) i j)+dv i i k (cf (n+3) i k))
def Ec (i j k:I) := (sF i j k).E (ci 1) (ci 0) i j k+L0 1 i 0 0*s3 fun n => Ec1 n i j k
def o1 (i:I) (m:Fin 6) := i.succAbove (![0,0,0,1,1,2] m)
def o2 (i:I) (m:Fin 6) := i.succAbove (![1,2,3,2,3,3] m)
def sideC (i:I) := let f := fun m => L0 13 i (o1 i m) (o2 i m); L0 0 0 0 0*me i+ci (-1)*(L0 1 i 0 0+f 0+f 1+f 2+f 3+f 4+f 5)
lemma cen1 (i:I) (a:Fin 3) : Pos fun n x => (fst1 a:ℝ)^2*gradSqOf i (S.f n) x-(∑ m,ev (Ec1 a i (o1 i m) (o2 i m)) x)*S.f n x^2 := by
  have o := (by decide +kernel : ∀ (a:Fin 3) (i j:I),ord (cf (a+3) i j) ≤ 1) a i
  --> o : ∀ (j : I), ord (cf (↑a + 3) i j) ≤ 1
  refine (Pos.nul fun n => (Nul.sum fun j => atom (S.t n) _ (o (i.succAbove j)) i (i.ne_succAbove j)).cm (-fst1 a)).mono fun n x h => ?_
  --> n : ℕ;  x : X;  h : Ap x
  --> ⊢ -↑(fst1 ↑a) * ∑ i_1, (2 * ev (cf (↑a + 3) i (Fin.succAbove i i_1)) x * S.f n x * P i i (Fin.succAbove i i_1) (S.f n) x + ev (dv i i (Fin.succAbove i i_1) (cf (↑a + 3) i (Fin.succAbove i i_1))) x * S.f n x ^ 2) ≤ …
  have u : 0 ≤ ∑ k,(fst1 a*pd (unitOf i k) (S.f n) x+S.f n x*∑ j,ev (cf (a+3) i (i.succAbove j)) x*nn i (i.succAbove j) k x)^2+(S.f n x*∑ j,ev (cf a i (i.succAbove j)) x)^2 := by positivity
  have z (j) := congrArg (·*(S.f n x*ev (cf (a+3) i (i.succAbove j)) x)^2) (h.one (i.ne_succAbove j))
  --> z : ∀ (j : Fin 4), dt i (Fin.succAbove i j) i (Fin.succAbove i j) x * (S.f n x * ev (cf (↑a + 3) i (Fin.succAbove i j)) x) ^ 2 = 1 * (S.f n x * ev (cf (↑a + 3) i (Fin.succAbove i j)) x) ^ 2
  simp only [Ec1,Q,eva,evm,evi,evd h,ev,dt,P,gradSqOf,Fin.sum_univ_three,Fin.sum_univ_four,Fin.sum_univ_six,o1,o2,Matrix.cons_val] at u z ⊢
  --> z : ∀ (j : Fin 4), (nn i (Fin.succAbove i j) 0 x * nn i (Fin.succAbove i j) 0 x + nn i (Fin.succAbove i j) 1 x * nn i (Fin.succAbove i j) 1 x + nn i (Fin.succAbove i j) 2 x * nn i (Fin.succAbove i j) 2 x) * … = …
  --> ⊢ (long)
  push_cast; linear_combination u+z 0+z 1+z 2+z 3
lemma Pos.cm {F:ℕ→X→ℝ} (a:Pos F) {c:ℝ} (h:0 ≤ c) : Pos fun n x => c*F n x :=
  let ⟨g,a,b,d⟩ := a; ⟨fun n x => c*g n x,fun n => (a n).const_mul c,by simpa [integral_const_mul] using b.const_mul c,fun n x e => mul_le_mul_of_nonneg_left (d n x e) h⟩
lemma NN.l {n i j k} (h:NN (L0 n i j k)) : 0 ≤ l0 n i j k := let ⟨x,a⟩ := (ae_distinct (N:=5)).exists; by simpa using h x a
lemma cenP (i:I) (h:NN (sideC i)) (h1:NN (L0 1 i 0 0)) (h2:∀ m,NN (L0 13 i (o1 i m) (o2 i m))) :
    Pos fun n x => l0 0 0 0 0*mi i*gradSqOf i (S.f n) x-(∑ m,ev (Ec i (o1 i m) (o2 i m)) x)*S.f n x^2 := by
  have o := (by decide +kernel : ∀ i m,i≠o1 i m ∧ i≠o2 i m ∧ o1 i m≠o2 i m ∧ (sF i (o1 i m) (o2 i m)).ok) i
  --> o : ∀ (m : Fin 6), i ≠ o1 i m ∧ i ≠ o2 i m ∧ o1 i m ≠ o2 i m ∧ (sF i (o1 i m) (o2 i m)).ok = true
  have a (m) := sqr S _ (ci 1) (ci 0) (fun _ => evi _) (fun _ => evi _) (o m).2.2.2 (h2 m) (o m).1 (o m).2.1 (o m).2.2.1 (fun n k => pd (unitOf i k) (S.f n)) (by simp)
  --> a : ∀ (m : Fin 6), Pos fun n x => ev (sF i (o1 i m) (o2 i m)).W x * ∑ m, pd (unitOf i m) (S.f n) x ^ 2 - ev ((sF i (o1 i m) (o2 i m)).E (ci 1) (ci 0) i (o1 i m) (o2 i m)) x * S.f n x ^ 2
  have b := cen1 S i
  --> b : ∀ (a : Fin 3), Pos fun n x => ↑(fst1 ↑a) ^ 2 * gradSqOf i (S.f n) x - (∑ m, ev (Ec1 (↑a) i (o1 i m) (o2 i m)) x) * S.f n x ^ 2
  refine (((((((a 0).add (a 1)).add (a 2)).add (a 3)).add (a 4)).add (a 5)).add ((((b 0).add (b 1)).add (b 2)).cm h1.l)).mono fun n x hx => ?_
  --> n : ℕ;  x : X;  hx : Ap x  ⊢ (long)
  have u := mul_nonneg (h x hx) (show 0 ≤ ∑ k,pd (unitOf i k) (S.f n) x^2 by positivity)
  --> u : 0 ≤ ev (sideC i) x * ∑ k, pd (unitOf i k) (S.f n) x ^ 2  ⊢ (long)
  have w (j k) : (sF i j k).W=L0 13 i j k := rfl
  simp only [show fst1 (0:Fin 3)=1 from rfl,show fst1 (1:Fin 3)=0 from rfl,show fst1 (2:Fin 3)=0 from rfl,sideC,Ec,w,s3,eva,evm,evi,evme,ev0,gradSqOf,Fin.sum_univ_six] at u ⊢
  --> u : 0 ≤ (l0 0 0 0 0 * mi i + ↑(-1) * (l0 1 i 0 0 + l0 13 i (o1 i 0) (o2 i 0) + l0 13 i (o1 i 1) (o2 i 1) + l0 13 i (o1 i 2) (o2 i 2) + l0 13 i (o1 i 3) (o2 i 3) + l0 13 i (o1 i 4) (o2 i 4) + l0 13 i (o1 i 5) (o2 i 5))) * ∑ k, pd (unitOf i k) (S.f n) x ^ 2
  --> ⊢ (long)
  push_cast at u ⊢; /-> u : 0 ≤ (l0 0 0 0 0 * mi i + -1 * …) * ∑ k, pd (unitOf i k) (S.f n) x ^ 2  ⊢ (long) -/ linear_combination u
def tri (i j k:I) := Ep i j k+Ep i k j+Ep j k i+Ec i j k+Ec j i k+Ec k i j+L0 33 i j k
lemma Pos.sum {ι:Type} (s:Finset ι) {F:ι→ℕ→X→ℝ} (h:∀ i∈s,Pos (F i)) : Pos fun n x => ∑ i∈s,F i n x := by
  induction s using Finset.cons_induction with
  --> h : ∀ i ∈ ∅, Pos (F i)  ⊢ Pos fun n x => ∑ i ∈ ∅, F i n x
  | empty => exact .nul fun n => by simp [Nul]
  --> i : ι;  h✝ : i ∉ s;  k : (∀ i ∈ s, Pos (F i)) → Pos fun n x => ∑ i ∈ s, F i n x
  --> h : ∀ i_1 ∈ Finset.cons i s h✝, Pos (F i_1)  ⊢ Pos fun n x => ∑ i ∈ Finset.cons i s h✝, F i n x
  | cons i s _ k => simpa only [Finset.sum_cons] using (h i (by simp)).add (k fun j e => h j (by simp [e]))
def Sides (G:I→I→Ex→Prop) := (∀ j i:I,i<j → (∀ a∈sideP i j,G i j a) ∧ (∀ m,G i j (L1 4 i j (sp i j m))) ∧ (∀ m,G i j (L1 8 i j (sp i j m))) ∧ G i j (L0 2 i j 0)) ∧
  (∀ i,G 0 1 (sideC i) ∧ G 0 1 (L0 1 i 0 0) ∧ ∀ m,G 0 1 (L0 13 i (o1 i m) (o2 i m))) ∧ G 0 1 (L0 0 0 0 0)
def CE := ci 3*(L0 33 0 1 2+L0 33 0 2 2+L0 33 1 2 2)+L0 33 2 2 2
lemma l0t (n i j k) : l0 n i j k=l0 n (min i 2) (min j 2) (min k 2) := by
  have : ∀ i:I,ty (min i 2)=ty i := by decide
  simp only [l0,L0,idx,this]
lemma total (h:Sides fun _ _ => NN) (t:∀ i j k,i<j → j<k → NN (tri i j k)) : Pos fun n x =>
    l0 0 0 0 0*(∑ i,mi i*gradSqOf i (S.f n) x+V x*S.f n x^2)+ev CE 0*S.f n x^2-∑ j,∑ i∈Finset.Iio j,(mi i+mi j)*l0 2 i j 0*(mi i*ct i j (S.f n) x+mi j*ct j i (S.f n) x) := by
  have a := Pos.sum Finset.univ fun j _ => Pos.sum (Finset.Iio j) fun i e => pairP S (Finset.mem_Iio.1 e).ne (h.1 j i (Finset.mem_Iio.1 e)).1 (h.1 j i (Finset.mem_Iio.1 e)).2.1 (h.1 j i (Finset.mem_Iio.1 e)).2.2.1
  --> a : Pos fun n x => ∑ i, ∑ i_1 < i, ((l0 0 0 0 0 * (↑(q i_1) * ↑(q i)) * w i_1 i x - ∑ m, ev (Ep i_1 i (sp i_1 i m)) x) * S.f n x ^ 2 - (mi i_1 + mi i) * l0 2 i_1 i 0 * (mi i_1 * ct i_1 i (S.f n) x + mi i * ct i i_1 (S.f n) x))
  refine (a.add (Pos.sum Finset.univ fun i _ => cenP S i (h.2.1 i).1 (h.2.1 i).2.1 (h.2.1 i).2.2)).mono fun n x hx => ?_
  --> n : ℕ;  x : X;  hx : Ap x
  --> ⊢ ∑ i, ∑ i_1 < i, ((l0 0 0 0 0 * (↑(q i_1) * ↑(q i)) * w i_1 i x - ∑ m, ev (Ep i_1 i (sp i_1 i m)) x) * S.f n x ^ 2 - (mi i_1 + mi i) * l0 2 i_1 i 0 * (mi i_1 * ct i_1 i (S.f n) x + mi i * ct i i_1 (S.f n) x)) + ∑ i, (l0 0 0 0 0 * mi i * gradSqOf i (S.f n) x - (∑ m, ev (Ec i (o1 i m) (o2 i m)) x) * S.f n x ^ 2) ≤ …
  have u (i j k a b) := mul_nonneg (t i j k a b x hx) (sq_nonneg (S.f n x))
  --> u : ∀ (i j k : I), i < j → j < k → 0 ≤ ev (tri i j k) x * S.f n x ^ 2
  simp only [tri,eva,ev0] at u
  --> u : ∀ (i j k : I), i < j → j < k → 0 ≤ (ev (Ep i j k) x + ev (Ep i k j) x + ev (Ep j k i) x + ev (Ec i j k) x + ev (Ec j i k) x + ev (Ec k i j) x + l0 33 i j k) * S.f n x ^ 2
  conv at u => intro i j k a b; rw [l0t]
  --> u : ∀ (i j k : I), i < j → j < k → 0 ≤ (… + l0 33 (min i 2) (min j 2) (min k 2)) * S.f n x ^ 2
  have u := (add_nonneg (u 2 3 4 (by decide) (by decide)) (add_nonneg (u 1 3 4 (by decide) (by decide)) (add_nonneg (u 1 2 4 (by decide) (by decide)) (add_nonneg (u 1 2 3 (by decide) (by decide)) (add_nonneg (u 0 3 4 (by decide) (by decide)) (add_nonneg (u 0 2 4 (by decide) (by decide)) (add_nonneg (u 0 2 3 (by decide) (by decide)) (add_nonneg (u 0 1 4 (by decide) (by decide)) (add_nonneg (u 0 1 3 (by decide) (by decide)) (add_nonneg (u 0 1 2 (by decide) (by decide)) (le_refl (0:ℝ))))))))))))
  simp only [Veq,←Finset.filter_gt_eq_Iio,Finset.sum_filter,Fin.sum_univ_five,Fin.reduceLT,if_true,if_false,Fin.sum_univ_three,Fin.sum_univ_six,CE,eva,evm,evi,ev0]
  simp only [show min (0:I) 2=0 from rfl,show min (1:I) 2=1 from rfl,show min (2:I) 2=2 from rfl,show min (3:I) 2=2 from rfl,show min (4:I) 2=2 from rfl,show sp 0 1 0=2 from rfl,show sp 0 1 1=3 from rfl,show sp 0 1 2=4 from rfl,show sp 0 2 0=1 from rfl,show sp 0 2 1=3 from rfl,show sp 0 2 2=4 from rfl,show sp 0 3 0=1 from rfl,show sp 0 3 1=2 from rfl,show sp 0 3 2=4 from rfl,show sp 0 4 0=1 from rfl,show sp 0 4 1=2 from rfl,show sp 0 4 2=3 from rfl,show sp 1 2 0=0 from rfl,show sp 1 2 1=3 from rfl,show sp 1 2 2=4 from rfl,show sp 1 3 0=0 from rfl,show sp 1 3 1=2 from rfl,show sp 1 3 2=4 from rfl,show sp 1 4 0=0 from rfl,show sp 1 4 1=2 from rfl,show sp 1 4 2=3 from rfl,show sp 2 3 0=0 from rfl,show sp 2 3 1=1 from rfl,show sp 2 3 2=4 from rfl,show sp 2 4 0=0 from rfl,show sp 2 4 1=1 from rfl,show sp 2 4 2=3 from rfl,show sp 3 4 0=0 from rfl,show sp 3 4 1=1 from rfl,show sp 3 4 2=2 from rfl,show o1 0 0=1 from rfl,show o2 0 0=2 from rfl,show o1 0 1=1 from rfl,show o2 0 1=3 from rfl,show o1 0 2=1 from rfl,show o2 0 2=4 from rfl,show o1 0 3=2 from rfl,show o2 0 3=3 from rfl,show o1 0 4=2 from rfl,show o2 0 4=4 from rfl,show o1 0 5=3 from rfl,show o2 0 5=4 from rfl,show o1 1 0=0 from rfl,show o2 1 0=2 from rfl,show o1 1 1=0 from rfl,show o2 1 1=3 from rfl,show o1 1 2=0 from rfl,show o2 1 2=4 from rfl,show o1 1 3=2 from rfl,show o2 1 3=3 from rfl,show o1 1 4=2 from rfl,show o2 1 4=4 from rfl,show o1 1 5=3 from rfl,show o2 1 5=4 from rfl,show o1 2 0=0 from rfl,show o2 2 0=1 from rfl,show o1 2 1=0 from rfl,show o2 2 1=3 from rfl,show o1 2 2=0 from rfl,show o2 2 2=4 from rfl,show o1 2 3=1 from rfl,show o2 2 3=3 from rfl,show o1 2 4=1 from rfl,show o2 2 4=4 from rfl,show o1 2 5=3 from rfl,show o2 2 5=4 from rfl,show o1 3 0=0 from rfl,show o2 3 0=1 from rfl,show o1 3 1=0 from rfl,show o2 3 1=2 from rfl,show o1 3 2=0 from rfl,show o2 3 2=4 from rfl,show o1 3 3=1 from rfl,show o2 3 3=2 from rfl,show o1 3 4=1 from rfl,show o2 3 4=4 from rfl,show o1 3 5=2 from rfl,show o2 3 5=4 from rfl,show o1 4 0=0 from rfl,show o2 4 0=1 from rfl,show o1 4 1=0 from rfl,show o2 4 1=2 from rfl,show o1 4 2=0 from rfl,show o2 4 2=3 from rfl,show o1 4 3=1 from rfl,show o2 4 3=2 from rfl,show o1 4 4=1 from rfl,show o2 4 4=3 from rfl,show o1 4 5=2 from rfl,show o2 4 5=3 from rfl,wc 1 0,wc 2 0,wc 3 0,wc 4 0,wc 2 1,wc 3 1,wc 4 1,wc 3 2,wc 4 2,wc 4 3] at u ⊢
  push_cast; linear_combination u
lemma good (h:Sides fun _ _ => NN) (t:∀ i j k,i<j → j<k → NN (tri i j k)) {B:ℝ} (hB:ev CE 0<3*(mi 1+mi 2)^2*l0 2 1 2 0*(2*Real.pi*B-1)) :
    ∀ᶠ a in atTop,∀ᶠ n in atTop,∃ j:I,2 ≤ j ∧ Ga a 1 j (S.f n) ≤ B := by
  obtain ⟨G,g1,g2,g3⟩ := total S h t
  --> G : ℕ → X → ℝ;  g1 : ∀ (n : ℕ), Integrable (G n) volume
  --> g2 : Tendsto (fun n => ∫ (x : X), G n x) atTop (𝓝 0)
  --> g3 : ∀ (n : ℕ) (x : X), Ap x → G n x ≤ (fun n x => l0 0 0 0 0 * (∑ i, mi i * gradSqOf i (S.f n) x + V x * S.f n x ^ 2) + ev CE 0 * S.f n x ^ 2 - ∑ j, ∑ i < j, (mi i + mi j) * l0 2 i j 0 * (mi i * ct i j (S.f n) x + mi j * ct j i (S.f n) x)) n x
  let c := fun i j n => ∫ x,ct i j (S.f n) x
  have c0 (i j n) (e:i≠j) : 0 ≤ c i j n := le_of_forall_pos_le_add fun d hd => by
    --> i j : I;  n : ℕ;  e : i ≠ j;  d : ℝ;  hd : 0 < d  ⊢ 0 ≤ c i j n + d
    obtain ⟨a,ha⟩ := (contact S e hd).exists
    --> a : ℝ;  ha : ∀ (n : ℕ), 2 * Real.pi * Ga a i j (S.f n) ≤ (∫ (x : X), ct i j (S.f n) x) + d
    exact le_trans (mul_nonneg (by positivity) (Ga0 ..)) (ha n)
  let Y := fun i j n => (mi i+mi j)*l0 2 i j 0*(mi i*c i j n+mi j*c j i n)
  have y0 (i j n) (e:i<j) : 0 ≤ Y i j n := by
    have := mi_pos i; have := mi_pos j; have := (h.1 j i e).2.2.2.l; have := c0 i j n e.ne; have := c0 j i n e.ne'
    --> this✝³ : 0 < mi i;  this✝² : 0 < mi j;  this✝¹ : 0 ≤ l0 2 i j 0;  this✝ : 0 ≤ c i j n
    --> this : 0 ≤ c j i n
    simp only [Y]; /-> ⊢ 0 ≤ (mi i + mi j) * l0 2 i j 0 * (mi i * c i j n + mi j * c j i n) -/ positivity
  have k (n) : ∫ x,G n x ≤ l0 0 0 0 0*(Kin (S.f n)+∫ x,V x*S.f n x^2)+ev CE 0*N (S.f n)-∑ j,∑ i∈Finset.Iio j,Y i j n := by
    have t := S.t n
    --> t : Test (S.f n)
    have := integral_mono_ae (g1 n) (by fun_prop) (ae_distinct.mono (g3 n))
    --> this : ∫ (x : X), G n x ∂volume ≤ ∫ (x : X), (fun n x => l0 0 0 0 0 * (∑ i, mi i * gradSqOf i (S.f n) x + V x * S.f n x ^ 2) + ev CE 0 * S.f n x ^ 2 - ∑ j, ∑ i < j, (mi i + mi j) * l0 2 i j 0 * (mi i * ct i j (S.f n) x + mi j * ct j i (S.f n) x)) n x ∂volume
    simp (disch:=fun_prop) only [integral_add,integral_sub,integral_const_mul,integral_finsetSum,gradSqOf] at this
    --> this : ∫ (x : X), G n x ∂volume ≤ l0 0 0 0 0 * (∑ x, mi x * ∑ i, ∫ (a : X), pd (unitOf x i) (S.f n) a ^ 2 ∂volume + ∫ (a : X), V a * S.f n a ^ 2 ∂volume) + ev CE 0 * ∫ (a : X), S.f n a ^ 2 ∂volume - ∑ x, ∑ x_1 < x, (mi x_1 + mi x) * l0 2 x_1 x 0 * (mi x_1 * ∫ (a : X), ct x_1 x (S.f n) a ∂volume + mi x * ∫ (a : X), ct x x_1 (S.f n) a ∂volume)
    simpa only [Kin,Fintype.sum_prod_type,←Finset.mul_sum,N,Y,c] using this
  obtain ⟨e,e0,he⟩ := exists_pos_mul_lt (sub_pos.2 hB) (l0 0 0 0 0+1)
  --> e : ℝ;  e0 : 0 < e
  --> he : (l0 0 0 0 0 + 1) * e < 3 * (mi 1 + mi 2) ^ 2 * l0 2 1 2 0 * (2 * Real.pi * B - 1) - ev CE 0
  have : ∀ᶠ a in atTop,∀ i j,i≠j → ∀ n,2*Real.pi*Ga a i j (S.f n) ≤ c i j n+1 :=
    eventually_all.2 fun i => eventually_all.2 fun j => eventually_all.2 fun e => contact S e one_pos
  filter_upwards [this] with a ha
  --> a : ℝ;  ha : ∀ (i j : I), i ≠ j → ∀ (n : ℕ), 2 * Real.pi * Ga a i j (S.f n) ≤ c i j n + 1
  filter_upwards [S.vir e0,g2.eventually_const_lt (neg_lt_zero.2 e0)] with n v g
  --> n : ℕ;  v : Kin (S.f n) + ∫ (x : Fin 5 → Space), V x * S.f n x ^ 2 ≤ e;  g : -e < ∫ (x : X), G n x
  by_contra! z
  --> z : ∀ (j : I), 2 ≤ j → B < Ga a 1 j (S.f n)  ⊢ False
  have y (j:I) (e:2 ≤ j) : (mi 1+mi 2)^2*l0 2 1 2 0*(2*Real.pi*B-1) ≤ Y 1 j n := by
    have ne : 1≠j := (lt_of_lt_of_le (by decide) e).ne
    have m : mi j=mi 2 ∧ l0 2 1 j 0=l0 2 1 2 0 := by
      obtain rfl|rfl|rfl : j=2 ∨ j=3 ∨ j=4 := (by decide : ∀ j:I,2 ≤ j → j=2 ∨ j=3 ∨ j=4) j e
      --> ⊢ mi 2 = mi 2 ∧ l0 2 1 2 0 = l0 2 1 2 0
      all_goals exact ⟨rfl,l0t ..⟩
    have s : Ga a j 1=Ga a 1 j := by simp only [Ga,norm_sub_rev]
    have a1 := ha 1 j ne n; have a2 := ha j 1 ne.symm n; rw [s] at a2
    --> a1 : 2 * Real.pi * Ga a 1 j (S.f n) ≤ c 1 j n + 1;  a2 : 2 * Real.pi * Ga a 1 j (S.f n) ≤ c j 1 n + 1
    have := mul_lt_mul_of_pos_left (z j e) Real.pi_pos
    --> this : Real.pi * B < Real.pi * Ga a 1 j (S.f n)
    have := mi_pos 1; have := mi_pos 2; have := (h.1 2 1 (by decide)).2.2.2.l
    --> this✝¹ : 0 < mi 1;  this✝ : 0 < mi 2;  this : 0 ≤ l0 2 1 2 0
    calc _ = (mi 1+mi 2)*l0 2 1 2 0*(mi 1*(2*Real.pi*B-1)+mi 2*(2*Real.pi*B-1)) := by ring
      _ ≤ _ := by simp only [Y,m.1,m.2]; /-> ⊢ … ≤ (mi 1 + mi 2) * l0 2 1 2 0 * (mi 1 * c 1 j n + mi 2 * c j 1 n) -/ gcongr <;> linarith
  have k := k n
  --> k : ∫ (x : X), G n x ≤ l0 0 0 0 0 * (Kin (S.f n) + ∫ (x : Fin 5 → Space), V x * S.f n x ^ 2) + ev CE 0 * N (S.f n) - ∑ j, ∑ i < j, Y i j n
  simp only [S.n,←Finset.filter_gt_eq_Iio,Finset.sum_filter,Fin.sum_univ_five,Fin.reduceLT,if_true,if_false] at k
  --> k : ∫ (x : X), G n x ≤ … + ev CE 0 * 1 - (0 + 0 + 0 + 0 + 0 + (Y 0 1 n + 0 + 0 + 0 + 0) + (Y 0 2 n + Y 1 2 n + 0 + 0 + 0) + (Y 0 3 n + Y 1 3 n + Y 2 3 n + 0 + 0) + (Y 0 4 n + Y 1 4 n + Y 2 4 n + Y 3 4 n + 0))
  linarith [mul_le_mul_of_nonneg_left v h.2.2.l,y 2 (by decide),y 3 (by decide),y 4 (by decide),y0 0 1 n (by decide),y0 0 2 n (by decide),y0 0 3 n (by decide),y0 0 4 n (by decide),y0 2 3 n (by decide),y0 2 4 n (by decide),y0 3 4 n (by decide)]
lemma swp (t:Test p) (j:I) (e:2 ≤ j) : ∃ f,Test f ∧ N f=N p ∧ particles.energy f=particles.energy p ∧ ∀ a,Ga a 1 4 f=Ga a 1 j p := by
  let σ := Equiv.swap j 4
  have js : j=2 ∨ j=3 ∨ j=4 := (by decide : ∀ j:I,2 ≤ j → j=2 ∨ j=3 ∨ j=4) j e
  have tf : Test fun x:X => p (x∘σ) := ⟨t.smooth.comp (contDiff_pi.2 fun i => contDiff_apply _ _ _),t.compact.comp_homeomorph (Homeomorph.piCongrLeft (Y:=fun _ => Space) σ).symm⟩
  refine ⟨_,tf,integral_relabel σ fun x => p x^2,?_,fun a => ?_⟩
  --> ⊢ (particles.energy fun x => p (x ∘ ⇑σ)) = particles.energy p
  · rw [en t,en tf]; congr 1
    --> ⊢ (Kin fun x => p (x ∘ ⇑σ)) / 2 = Kin p / 2
    · simp only [Kin,Fintype.sum_prod_type]; rw [←Equiv.sum_comp σ]; congr! 4 with i _ k
      --> i : I;  a✝¹ : i ∈ Finset.univ;  k : Fin 3;  a✝ : k ∈ Finset.univ  ⊢ mi (σ i) = mi i
      · rcases js with rfl|rfl|rfl <;> fin_cases i <;> rfl
      --> i : I;  a✝¹ : i ∈ Finset.univ;  k : Fin 3;  a✝ : k ∈ Finset.univ
      --> ⊢ N (pd (unitOf (σ i) k) fun x => p (x ∘ ⇑σ)) = N (pd (unitOf i k) p)
      · simp only [N,pd_relabel]; /-> ⊢ ∫ (x : X), pd (unitOf i k) p (x ∘ ⇑σ) ^ 2 = ∫ (x : X), pd (unitOf i k) p x ^ 2 -/ exact integral_relabel σ fun x => pd (unitOf i k) p x^2
    --> ⊢ ∫ (x : Fin 5 → Space), V x * p (x ∘ ⇑σ) ^ 2 = ∫ (x : Fin 5 → Space), V x * p x ^ 2
    · rw [←integral_relabel σ fun x => V x*p x^2]; congr 1; ext x; congr 1
      --> x : Fin 5 → Space  ⊢ V x = V (x ∘ ⇑σ)
      simp only [Veq,←Finset.filter_gt_eq_Iio,Finset.sum_filter,Fin.sum_univ_five,Fin.reduceLT,if_true,if_false]
      rcases js with rfl|rfl|rfl <;> simp [σ,w,q,Equiv.swap_apply_def,norm_sub_rev] <;> ring
  --> a : ℝ  ⊢ (Ga a 1 4 fun x => p (x ∘ ⇑σ)) = Ga a 1 j p
  · refine Eq.trans ?_ (integral_relabel σ _)
    --> ⊢ (Ga a 1 4 fun x => p (x ∘ ⇑σ)) = ∫ (x : Config 5), (fun x => √(a / Real.pi) ^ 3 * Real.exp (-a * ‖x 1 - x j‖ ^ 2)) (x ∘ ⇑σ) * p (x ∘ ⇑σ) ^ 2
    rcases js with rfl|rfl|rfl <;> rfl
lemma finish {B:ℝ} (h:∀ᶠ a in atTop,∀ᶠ n in atTop,∃ j:I,2 ≤ j ∧ Ga a 1 j (S.f n) ≤ B) : 0 ≤ quantity ∧ quantity ≤ B := by
  have k : ∀ᶠ a in atTop,particles.groundValue (Ga a 1 4)∈Set.Icc 0 B := h.mono fun a h => by
    --> a : ℝ;  h : ∀ᶠ (n : ℕ) in atTop, ∃ j, 2 ≤ j ∧ Ga a 1 j (S.f n) ≤ B
    --> ⊢ particles.groundValue (Ga a 1 4) ∈ Set.Icc 0 B
    rw [groundValue_eq_liminf]
    --> ⊢ liminf (Ga a 1 4) (nearGround particles) ∈ Set.Icc 0 B
    refine liminf_mem (.of_forall (Ga0 a 1 4)) fun z => ?_
    --> z : ∀ᶠ (x : Config 5 → ℝ) in nearGround particles, ¬(fun t => Ga a 1 4 t ≤ B) x  ⊢ False
    obtain ⟨e,e0,z⟩ := eventually_nearGround.1 z
    --> e : ℝ;  e0 : e > 0
    --> z : ∀ (ψ : (Fin 5 → Space) → ℝ), particles.IsState ψ → particles.energy ψ ≤ particles.groundEnergy + e → ¬(fun t => Ga a 1 4 t ≤ B) ψ
    obtain ⟨n,⟨j,j2,b⟩,c⟩ := (h.and (S.ener.eventually_lt_const e0)).exists
    --> n : ℕ;  c : particles.energy (S.f n) - E0 < e;  j : I;  j2 : 2 ≤ j;  b : Ga a 1 j (S.f n) ≤ B
    obtain ⟨f,t,f1,f2,f3⟩ := swp (S.t n) j j2
    --> f : X → ℝ;  t : Test f;  f1 : N f = N (S.f n);  f2 : particles.energy f = particles.energy (S.f n)
    --> f3 : ∀ (a : ℝ), Ga a 1 4 f = Ga a 1 j (S.f n)
    exact z f ⟨t.1,t.2,allow f,f1.trans (S.n n)⟩ (by unfold E0 at c; linarith) ((f3 a).trans_le b)
  have a := k.mono fun _ h => h.1
  --> a : ∀ᶠ (x : ℝ) in atTop, 0 ≤ particles.groundValue (Ga x 1 4)
  have b := k.mono fun _ h => h.2
  --> b : ∀ᶠ (x : ℝ) in atTop, particles.groundValue (Ga x 1 4) ≤ B
  exact ⟨le_limsup_of_frequently_le a.frequently ⟨B,b⟩,limsup_le_of_le (isCoboundedUnder_le_of_eventually_le _ a) b⟩
end Z
end

-- Module D
def D.Facts : Prop :=
  (∀ «n» : ℕ, «n» < Numerics.«zNN» → (((0 : ℝ) < (Numerics.«zS» «n»)) ∧ ((((Numerics.«zop» «n») = (5 : ℕ)) ∨ ((Numerics.«zS» «n») = (if ((Numerics.«zop» «n») < (2 : ℕ)) then ((Nat.cast (Numerics.«zr» «n») : ℝ)) else (if ((Numerics.«zop» «n») = (6 : ℕ)) then ((Numerics.«zS» … (the rest restates the numerics in Lean)
section
namespace Z
open QM Numerics Finset
set_option maxHeartbeats 1600000
def Pl (n:ℕ) (f:ℝ→ℝ) := ∃ p:Polynomial ℝ,p.natDegree ≤ n ∧ ∀ x,f x=p.eval x
namespace Pl
variable {n m:ℕ} {f g:ℝ→ℝ}
lemma c (c:ℝ) : Pl n fun _ => c := ⟨.C c,by simp,by simp⟩
lemma id : Pl 1 fun x => x := ⟨.X,by simp,by simp⟩
lemma mono (a:Pl n f) (h:n ≤ m) : Pl m f := let ⟨p,a,b⟩ := a; ⟨p,a.trans h,b⟩
lemma add (a:Pl n f) (b:Pl n g) : Pl n fun x => f x+g x := let ⟨p,a,h⟩ := a; let ⟨q,b,k⟩ := b; ⟨p+q,Polynomial.natDegree_add_le_of_degree_le a b,by simp [h,k]⟩
lemma mul (a:Pl n f) (b:Pl m g) : Pl (n+m) fun x => f x*g x := let ⟨p,a,h⟩ := a; let ⟨q,b,k⟩ := b; ⟨p*q,Polynomial.natDegree_mul_le_of_le a b,by simp [h,k]⟩
lemma cm (a:Pl n f) (r:ℝ) : Pl n fun x => r*f x := by simpa using (c (n:=0) r).mul a
lemma mc (a:Pl n f) (r:ℝ) : Pl n fun x => f x*r := a.mul (c (n:=0) r)
lemma pow (a:Pl n f) (k:ℕ) : Pl (k*n) fun x => f x^k := let ⟨p,a,h⟩ := a; ⟨p^k,Polynomial.natDegree_pow_le_of_le k a,by simp [h]⟩
lemma sum {f:ℕ→ℝ→ℝ} (a:∀ i< m,Pl n (f i)) : Pl n fun x => ∑ i∈range m,f i x := by
  induction m with
  | zero => simpa using c 0
  | succ m h => simpa only [sum_range_succ] using (h fun i _ => a i (by omega)).add (a m (by omega))
lemma prod {f:ℕ→ℝ→ℝ} {d:ℕ→ℕ} (a:∀ i,Pl (d i) (f i)) : Pl (∑ i∈range m,d i) fun x => ∏ i∈range m,f i x := by
  induction m with
  --> ⊢ Pl (∑ i ∈ range 0, d i) fun x => ∏ i ∈ range 0, f i x
  | zero => simpa using c 1
  --> h : Pl (∑ i ∈ range m, d i) fun x => ∏ i ∈ range m, f i x
  --> ⊢ Pl (∑ i ∈ range (m + 1), d i) fun x => ∏ i ∈ range (m + 1), f i x
  | succ m h => simpa only [sum_range_succ,prod_range_succ] using h.mul (a m)
lemma eq (a:Pl n f) (b:Pl n g) (h:∀ i:ℕ,i ≤ n → f i=g i) (x) : f x=g x := by
  obtain ⟨p,a,c⟩ := a; obtain ⟨q,b,d⟩ := b
  --> p : Polynomial ℝ;  a : p.natDegree ≤ n;  c : ∀ (x : ℝ), f x = Polynomial.eval x p;  q : Polynomial ℝ
  --> b : q.natDegree ≤ n;  d : ∀ (x : ℝ), g x = Polynomial.eval x q
  rw [c,d,Polynomial.eq_of_natDegree_lt_card_of_eval_eq p q (f:=fun i:Fin (n+1) => (i.val:ℝ)) (Nat.cast_injective.comp Fin.val_injective) (fun i => by rw [←c,←d,h _ i.is_le]) (by simp [a,b])]
end Pl
noncomputable def tv (x y z:ℝ) (n:ℕ) : ℝ := zStep x y z n (if zl n<n then tv x y z (zl n) else 0) (if zr n<n then tv x y z (zr n) else 0)
def In (t n:ℕ) := t<zNR ∧ zbase t ≤ n ∧ n ≤ zroot t
variable (H:D.Facts) {t n:ℕ}
include H
lemma kids (h:In t n) (o:zop n=5 ∨ zop n=6) : (zl n<n ∧ In t (zl n) ∧ zlev (zl n)<zlev n ∧ zlev n ≤ zlast (zl n)+1) ∧ (zr n<n ∧ In t (zr n) ∧ zlev (zr n)<zlev n ∧ zlev n ≤ zlast (zr n)+1) := by
  have := (H.2.1 t h.1).2.2.2.2 n (by have := h.2.2; /-> this : n ≤ zroot t  ⊢ n < zroot t + 1 -/ omega)
  --> this : n < zbase t ∨ zop n < 5 ∨ zop n = 7 ∨ zbase t ≤ zl n ∧ zl n < n ∧ zbase t ≤ zr n ∧ zr n < n ∧ zlev (zl n) < zlev n ∧ zlev (zr n) < zlev n ∧ zlev n ≤ zlast (zl n) + 1 ∧ zlev n ≤ zlast (zr n) + 1
  unfold In at *; /-> h : t < zNR ∧ zbase t ≤ n ∧ n ≤ zroot t  ⊢ (zl n < n ∧ (t < zNR ∧ zbase t ≤ zl n ∧ zl n ≤ zroot t) ∧ …) ∧ zr n < n ∧ (t < zNR ∧ zbase t ≤ zr n ∧ zr n ≤ zroot t) ∧ … -/ omega
lemma inN (h:In t n) : n<zNN := h.2.2.trans_lt (H.2.1 t h.1).1
lemma rootIn (h:t<zNR) : In t (zroot t) := ⟨h,(H.2.1 t h).2.1,le_rfl⟩
lemma numEq (h:t<zNR) (x y z) : zNum x y z (zbase t) (zroot t)=tv x y z (zroot t) := by
  let J := fun (k:ℕ) (f:ℕ→ℝ) => ∀ n,In t n → zlev n<k → k ≤ zlast n+1 → f (n-zbase t)=tv x y z n
  have st (k f) (a:J k f) : J (k+1) fun m => if k<zlev (zbase t+m) ∨ zlast (zbase t+m)<k then 0 else if zlev (zbase t+m)<k then f m else if zop (zbase t+m)=5 ∨ zop (zbase t+m)=6 then zStep x y z (zbase t+m) (f (zl (zbase t+m)-zbase t)) (f (zr (zbase t+m)-zbase t)) else zStep x y z (zbase t+m) 0 0 := by
    intro n i b c
    simp only [Nat.add_sub_cancel' i.2.1]
    split_ifs with d e o
    · omega
    · exact a n i e (by omega)
    · obtain ⟨l,r⟩ := kids H i o
      rw [tv,if_pos l.1,if_pos r.1,a _ l.2.1 (by omega) (by omega),a _ r.2.1 (by omega) (by omega)]
    · rw [tv]; rw [not_or] at o; simp [zStep,o]
  have h0 : J 0 fun _ => 0 := fun _ _ h => by omega
  have r := (H.2.1 t h).2.2.1
  delta zNum
  extract_lets f0 f1 f2 f3 f4 f5 f6 f7 f8 f9 f10 f11 f12 f13 f14 f15 f16 f17 f18 f19 f20 f21 f22 f23 f24 f25 f26 f27 f28 f29 f30 f31 f32 f33 f34 f35
  have h1 : J 1 f0 := st 0 (fun _ => 0) h0
  have h2 : J 2 f1 := st 1 _ h1
  have h3 : J 3 f2 := st 2 _ h2
  have h4 : J 4 f3 := st 3 _ h3
  have h5 : J 5 f4 := st 4 _ h4
  have h6 : J 6 f5 := st 5 _ h5
  have h7 : J 7 f6 := st 6 _ h6
  … (28 more lines like those above)
  have h36 : J 36 f35 := st 35 _ h35
  exact h36 _ (rootIn H h) r.1 r.2
omit H in
lemma ops (n) : zop n=0 ∨ zop n=1 ∨ zop n=2 ∨ zop n=3 ∨ zop n=4 ∨ zop n=5 ∨ zop n=6 ∨ zop n=7 := by unfold zop; /-> ⊢ zcode n % 8 = 0 ∨ zcode n % 8 = 1 ∨ zcode n % 8 = 2 ∨ zcode n % 8 = 3 ∨ zcode n % 8 = 4 ∨ zcode n % 8 = 5 ∨ zcode n % 8 = 6 ∨ zcode n % 8 = 7 -/ omega
lemma tvPl {x y z:ℝ→ℝ} {v:ℕ} (hv:v<3) (R:∀ k,Pl (if k=v then 1 else 0) fun s => zR (x s) (y s) (z s) k) (h:In t n) : Pl (znd n v) fun s => tv (x s) (y s) (z s) n := by
  have F (k) : Pl (if (if k<3 then k else k-3)=v then 1 else 0) fun s => zF (x s) (y s) (z s) k := by
    by_cases e:k<3 <;> simp only [zF,e,if_true,if_false]
    --> e : k < 3  ⊢ Pl (if k = v then 1 else 0) fun s => zR (x s) (y s) (z s) k
    exacts [R k,(Pl.c _).add (R _)]
  induction n using Nat.strong_induction_on with | _ n ih =>
  --> ih : ∀ m < n, In t m → Pl (znd m v) fun s => tv (x s) (y s) (z s) m
  rw [(H.1 n (inN H h)).2.2.2.1 v hv]; unfold tv
  --> ⊢ Pl (znd0 n v) fun s => zStep (x s) (y s) (z s) n (if zl n < n then tv (x s) (y s) (z s) (zl n) else 0) (if zr n < n then tv (x s) (y s) (z s) (zr n) else 0)
  rcases ops n with o|o|o|o|o|o|o|o <;> simp only [zStep,znd0,o,Nat.reduceEqDiff,Nat.reduceLT,if_true,if_false]
  --> o : zop n = 0  ⊢ Pl 0 fun s => ↑(zl n)
  · exact .c _
  --> o : zop n = 1  ⊢ Pl 0 fun s => -↑(zl n)
  · exact .c _
  --> o : zop n = 2  ⊢ Pl (if zl n = v then 1 else 0) fun s => zR (x s) (y s) (z s) (zl n)
  · exact R _
  --> o : zop n = 3  ⊢ Pl 0 fun s => 1
  · exact .c _
  --> o : zop n = 4  ⊢ Pl 0 fun s => 1
  · exact .c _
  --> o : zop n = 5
  --> ⊢ Pl (max (zmd n (zl n) v) (zmd n (zr n) v)) fun s => (zM (x s) (y s) (z s) n (zl n) * if zl n < n then tv (x s) (y s) (z s) (zl n) else 0) + zM (x s) (y s) (z s) n (zr n) * if zr n < n then tv (x s) (y s) (z s) (zr n) else 0
  · obtain ⟨l,r⟩ := kids H h (.inl o); simp only [l.1,r.1,if_true]
    --> l : zl n < n ∧ In t (zl n) ∧ zlev (zl n) < zlev n ∧ zlev n ≤ zlast (zl n) + 1
    --> r : zr n < n ∧ In t (zr n) ∧ zlev (zr n) < zlev n ∧ zlev n ≤ zlast (zr n) + 1
    --> ⊢ Pl … fun s => zM (x s) (y s) (z s) n (zl n) * tv (x s) (y s) (z s) (zl n) + zM (x s) (y s) (z s) n (zr n) * tv (x s) (y s) (z s) (zr n)
    exact ((((Pl.prod fun k => (F k).pow _).cm _).mul (ih _ l.1 l.2.1)).mono (le_max_left ..)).add ((((Pl.prod fun k => (F k).pow _).cm _).mul (ih _ r.1 r.2.1)).mono (le_max_right ..))
  --> o : zop n = 6
  --> ⊢ Pl (znd (zl n) v + znd (zr n) v) fun s => … * if zr n < n then tv (x s) (y s) (z s) (zr n) else 0
  · obtain ⟨l,r⟩ := kids H h (.inr o); simp only [l.1,r.1,if_true]
    --> l : zl n < n ∧ In t (zl n) ∧ zlev (zl n) < zlev n ∧ zlev n ≤ zlast (zl n) + 1
    --> r : zr n < n ∧ In t (zr n) ∧ zlev (zr n) < zlev n ∧ zlev n ≤ zlast (zr n) + 1
    --> ⊢ Pl (znd (zl n) v + znd (zr n) v) fun s => tv (x s) (y s) (z s) (zl n) * tv (x s) (y s) (z s) (zr n)
    exact (ih _ l.1 l.2.1).mul (ih _ r.1 r.2.1)
  --> o : zop n = 7
  --> ⊢ Pl (∑ s ∈ range 3, zdg (zl n) s * if zq n s = v then 1 else 0) fun s => zLf (x s) (y s) (z s) n
  · exact Pl.sum fun m _ => ((Pl.prod fun s => (((Pl.c _).add (R _)).pow _).cm _).cm _).mono (sum_le_sum fun s _ => Nat.mul_le_mul_right _ (Nat.sub_le ..))
noncomputable def CP (t:ℕ) (x y z:ℝ) := ∑ k∈range (zNC+1),(∑ j∈range (zNC+1),(∑ i∈range (zNC+1),zC t i j k*x^i)*y^j)*z^k
omit H in
lemma cpPl {a b c x y z} (t) (h:Pl a x) (k:Pl b y) (l:Pl c z) : Pl (zNC*a+zNC*b+zNC*c) fun s => CP t (x s) (y s) (z s) :=
  have p {a x} (h:Pl a x) {i} (e:i<zNC+1) := (h.pow i).mono (Nat.mul_le_mul_right a (Nat.le_of_lt_succ e))
  Pl.sum fun _ e => (Pl.sum fun _ e => (Pl.sum fun _ e => (p h e).cm _).mul (p k e)).mul (p l e)
lemma tvC (h:t<zNR) (x y z) : tv x y z (zroot t)=x^zst t 0*y^zst t 1*z^zst t 2*CP t x y z := by
  have d := (H.2.1 t h).2.2.2.1
  --> d : ∀ v < 3, znd (zroot t) v < zNG ∧ zst t v + zNC < zNG
  have d0 := d 0 (by omega); have d1 := d 1 (by omega); have d2 := d 2 (by omega)
  --> d0 : znd (zroot t) 0 < zNG ∧ zst t 0 + zNC < zNG;  d1 : znd (zroot t) 1 < zNG ∧ zst t 1 + zNC < zNG
  --> d2 : znd (zroot t) 2 < zNG ∧ zst t 2 + zNC < zNG
  have r {a b c x y z} (h:Pl a x) (k:Pl b y) (l:Pl c z) := (((h.pow (zst t 0)).mul (k.pow (zst t 1))).mul (l.pow (zst t 2))).mul (cpPl t h k l)
  --> r : ∀ {a b c : ℕ} {x y z : ℝ → ℝ}, Pl a x → Pl b y → Pl c z → Pl (zst t 0 * a + zst t 1 * b + zst t 2 * c + (zNC * a + zNC * b + zNC * c)) fun x_1 => x x_1 ^ zst t 0 * y x_1 ^ zst t 1 * z x_1 ^ zst t 2 * CP t (x x_1) (y x_1) (z x_1)
  have c := @Pl.c 0
  --> c : ∀ (c : ℝ), Pl 0 fun x => c
  refine Pl.eq (n:=zNG-1) ((tvPl H (v:=0) (x:=fun s => s) (y:=fun _ => y) (z:=fun _ => z) (by omega) ?_ (rootIn H h)).mono (by omega)) ((r .id (c y) (c z)).mono (by omega)) (fun i hi => ?_) x
  swap
  --> i : ℕ;  hi : i ≤ zNG - 1
  --> ⊢ tv (↑i) y z (zroot t) = ↑i ^ zst t 0 * y ^ zst t 1 * z ^ zst t 2 * CP t (↑i) y z
  refine Pl.eq (n:=zNG-1) ((tvPl H (v:=1) (x:=fun _ => i) (y:=fun s => s) (z:=fun _ => z) (by omega) ?_ (rootIn H h)).mono (by omega)) ((r (c i) .id (c z)).mono (by omega)) (fun j hj => ?_) y
  swap
  --> j : ℕ;  hj : j ≤ zNG - 1
  --> ⊢ tv (↑i) (↑j) z (zroot t) = ↑i ^ zst t 0 * ↑j ^ zst t 1 * z ^ zst t 2 * CP t (↑i) (↑j) z
  refine Pl.eq (n:=zNG-1) ((tvPl H (v:=2) (x:=fun _ => i) (y:=fun _ => j) (z:=fun s => s) (by omega) ?_ (rootIn H h)).mono (by omega)) ((r (c i) (c j) .id).mono (by omega)) (fun k hk => ?_) z
  swap
  --> k : ℕ;  hk : k ≤ zNG - 1
  --> ⊢ tv (↑i) (↑j) (↑k) (zroot t) = ↑i ^ zst t 0 * ↑j ^ zst t 1 * ↑k ^ zst t 2 * CP t ↑i ↑j ↑k
  · exact (numEq H h _ _ _).symm.trans (H.2.2.1 i (by omega) j (by omega) k (by omega) t h)
  --> ⊢ ∀ (k : ℕ), Pl (if k = 2 then 1 else 0) fun s => zR (↑i) (↑j) s k
  all_goals rintro (_|_|_|k) <;> simp [zR,Pl.c,Pl.id]
lemma bern {f:ℝ→ℝ} (a:Pl (2*zNC+0) f) (h:∀ e<zN,∀ c<zCL,0 ≤ ∑ i∈range zN,zB c e i*f i) {x:ℝ} (hx:0 ≤ x) : 0 ≤ f x := by
  obtain ⟨-,-,-,-,L,⟨L0,hn,l0,c0,l1⟩,-⟩ := H
  --> L : ∀ a < zN, ∀ b < zN, ∑ i ∈ range zN, zL a i * ↑i ^ b = if a = b then zL 0 0 else 0
  --> L0 : 0 < zL 0 0;  hn : 2 * zNC + 0 < zN;  l0 : zlo 0 = 0;  c0 : 0 < zCL;  l1 : 0 < zlo zCL
  obtain ⟨p,d,e⟩ := a
  --> p : Polynomial ℝ;  d : p.natDegree ≤ 2 * zNC + 0;  e : ∀ (x : ℝ), f x = Polynomial.eval x p
  have e (x) := (e x).trans (Polynomial.eval_eq_sum_range' (d.trans_lt hn) x)
  --> e : ∀ (x : ℝ), f x = ∑ i ∈ range zN, p.coeff i * x ^ i
  have co (a) (ha:a<zN) : ∑ i∈range zN,zL a i*f i=zL 0 0*p.coeff a := by
    simp only [e,mul_sum]; rw [sum_comm]; simp only [mul_left_comm (zL _ _),←mul_sum]
    --> ⊢ ∑ x ∈ range zN, p.coeff x * ∑ i ∈ range zN, zL a i * ↑i ^ x = zL 0 0 * p.coeff a
    rw [sum_congr rfl fun b hb => congrArg _ (L a ha b (mem_range.1 hb))]; /-> ⊢ (∑ b ∈ range zN, p.coeff b * if a = b then zL 0 0 else 0) = zL 0 0 * p.coeff a -/ simp [ha,mul_comm]
  obtain ⟨c,hc,s,s0,hs⟩ : ∃ c<zCL,∃ s≥(0:ℝ),zlo (c+1)*s+zlo c=x*(((if c+1<zCL then 64 else 0:ℕ):ℝ)*s+64) := by
    by_contra! z
    --> z : ∀ c < zCL, ∀ s ≥ 0, ↑(zlo (c + 1)) * s + ↑(zlo c) ≠ x * (↑(if c + 1 < zCL then 64 else 0) * s + 64)
    --> ⊢ False
    have k (c) : c<zCL → (zlo c:ℝ) ≤ 64*x := by
      induction c with
      --> ⊢ 0 < zCL → ↑(zlo 0) ≤ 64 * x
      | zero => simp [l0,hx]
      | succ c ih =>
        --> ih : c < zCL → ↑(zlo c) ≤ 64 * x  ⊢ c + 1 < zCL → ↑(zlo (c + 1)) ≤ 64 * x
        intro b; by_contra! g
        --> b : c + 1 < zCL;  g : 64 * x < ↑(zlo (c + 1))  ⊢ False
        have g := sub_pos.2 g
        --> g : 0 < ↑(zlo (c + 1)) - 64 * x
        refine z c (by omega) ((64*x-zlo c)/(zlo (c+1)-64*x)) (div_nonneg (sub_nonneg.2 (ih (by omega))) g.le) ?_
        --> ⊢ ↑(zlo (c + 1)) * ((64 * x - ↑(zlo c)) / (↑(zlo (c + 1)) - 64 * x)) + ↑(zlo c) = x * (↑(if c + 1 < zCL then 64 else 0) * ((64 * x - ↑(zlo c)) / (↑(zlo (c + 1)) - 64 * x)) + 64)
        rw [if_pos b]; push_cast; /-> ⊢ … = x * (64 * … + 64) -/ linear_combination div_mul_cancel₀ (64*x-zlo c) g.ne'
    refine z (zCL-1) (by omega) ((64*x-zlo (zCL-1))/zlo zCL) (div_nonneg (sub_nonneg.2 (k _ (by omega))) (by positivity)) ?_
    --> ⊢ ↑(zlo (zCL - 1 + 1)) * ((64 * x - ↑(zlo (zCL - 1))) / ↑(zlo zCL)) + ↑(zlo (zCL - 1)) = x * (↑(if zCL - 1 + 1 < zCL then 64 else 0) * ((64 * x - ↑(zlo (zCL - 1))) / ↑(zlo zCL)) + 64)
    rw [Nat.sub_add_cancel c0]; simp; field_simp; /-> ⊢ 64 * x - ↑(zlo (zCL - 1)) + ↑(zlo (zCL - 1)) = 64 * x -/ ring
  generalize hw : ((if c+1<zCL then 64 else 0:ℕ):ℝ)=w at hs
  --> w : ℝ;  hw : ↑(if c + 1 < zCL then 64 else 0) = w
  --> hs : ↑(zlo (c + 1)) * s + ↑(zlo c) = x * (w * s + 64)
  have w0 : 0 ≤ w := hw ▸ Nat.cast_nonneg _
  have m (i) (hi:i<zN) : ∑ e∈range zN,s^e*zMob c e i=x^i*(w*s+64)^(zN-1) := by
    have : x^i*(w*s+64)^(zN-1)=(zlo (c+1)*s+zlo c)^i*(w*s+64)^(zN-1-i) := by rw [hs,mul_pow,mul_assoc,←pow_add]; congr 2; /-> ⊢ zN - 1 = i + (zN - 1 - i) -/ omega
    rw [this,add_pow,add_pow,sum_mul_sum]; simp only [zMob,mul_sum,hw]
    rw [sum_comm]; refine sum_congr rfl fun a ha => ?_
    --> a : ℕ;  ha : a ∈ range (i + 1)
    --> ⊢ (∑ x ∈ range zN, ∑ i_1 ∈ range (zN - 1 - i + 1), s ^ x * if a + i_1 = x then ↑(zlo (c + 1)) ^ a * ↑(zlo c) ^ (i - a) * ↑(i.choose a) * (w ^ i_1 * 64 ^ (zN - 1 - i - i_1) * ↑((zN - 1 - i).choose i_1)) else 0) = ∑ j ∈ range (zN - 1 - i + 1), (↑(zlo (c + 1)) * s) ^ a * ↑(zlo c) ^ (i - a) * ↑(i.choose a) * ((w * s) ^ j * 64 ^ (zN - 1 - i - j) * ↑((zN - 1 - i).choose j))
    rw [sum_comm]; refine sum_congr rfl fun b hb => ?_
    --> b : ℕ;  hb : b ∈ range (zN - 1 - i + 1)
    --> ⊢ (∑ x ∈ range zN, s ^ x * if a + b = x then … * (w ^ b * 64 ^ (zN - 1 - i - b) * ↑((zN - 1 - i).choose b)) else 0) = … * ((w * s) ^ b * 64 ^ (zN - 1 - i - b) * ↑((zN - 1 - i).choose b))
    have : a+b<zN := by simp only [mem_range] at ha hb; /-> ha : a < i + 1;  hb : b < zN - 1 - i + 1 -/ omega
    simp [this]; /-> ⊢ s ^ (a + b) * (… * …) = … -/ ring
  have k : 0 ≤ ∑ e∈range zN,s^e*∑ a∈range zN,zMob c e a*(zL 0 0*p.coeff a) := sum_nonneg fun e he => mul_nonneg (by positivity) ((h e (mem_range.1 he) c hc).trans_eq (by
    --> e : ℕ;  he : e ∈ range zN
    --> ⊢ ∑ i ∈ range zN, zB c e i * f ↑i = ∑ a ∈ range zN, zMob c e a * (zL 0 0 * p.coeff a)
    simp only [zB,sum_mul]; rw [sum_comm]; refine sum_congr rfl fun a ha => ?_
    --> a : ℕ;  ha : a ∈ range zN
    --> ⊢ ∑ x ∈ range zN, zMob c e a * zL a x * f ↑x = zMob c e a * (zL 0 0 * p.coeff a)
    simp only [mul_assoc,←mul_sum,co a (mem_range.1 ha)]))
  apply nonneg_of_mul_nonneg_right (a:=zL 0 0*(w*s+64)^(zN-1)) _ (by positivity)
  --> ⊢ 0 ≤ zL 0 0 * (w * s + 64) ^ (zN - 1) * f x
  refine k.trans_eq ?_
  --> ⊢ ∑ e ∈ range zN, s ^ e * ∑ a ∈ range zN, zMob c e a * (zL 0 0 * p.coeff a) = …
  simp only [e,mul_sum]; rw [sum_comm]; refine sum_congr rfl fun a ha => ?_
  --> a : ℕ;  ha : a ∈ range zN
  --> ⊢ ∑ x ∈ range zN, s ^ x * (zMob c x a * (zL 0 0 * p.coeff a)) = zL 0 0 * (w * s + 64) ^ (zN - 1) * (p.coeff a * x ^ a)
  simp only [←mul_assoc,←sum_mul,m a (mem_range.1 ha)]; /-> ⊢ x ^ a * (w * s + 64) ^ (zN - 1) * zL 0 0 * p.coeff a = zL 0 0 * (w * s + 64) ^ (zN - 1) * p.coeff a * x ^ a -/ ring
lemma cpPos (h:t<zNR) {x y z:ℝ} (hx:0 ≤ x) (hy:0 ≤ y) (hz:0 ≤ z) (hs:0<x+y+z) : 0 ≤ CP t (x+y) (x+z) (y+z) := by
  rcases H.2.2.2.1 t h with t4|k
  swap
  --> k : ∀ i < zNC + 1, ∀ j < zNC + 1, ∀ k < zNC + 1, 0 ≤ zC t i j k
  · exact sum_nonneg fun c hc => mul_nonneg (sum_nonneg fun b hb => mul_nonneg (sum_nonneg fun a ha => mul_nonneg (k a (mem_range.1 ha) b (mem_range.1 hb) c (mem_range.1 hc)) (by positivity)) (by positivity)) (by positivity)
  --> t4 : t < 4
  refine nonneg_of_mul_nonneg_right ?_ (pow_pos hs 0)
  --> ⊢ 0 ≤ (x + y + z) ^ 0 * CP t (x + y) (x + z) (y + z)
  have o := @Pl.c 0
  --> o : ∀ (c : ℝ), Pl 0 fun x => c
  have l (c) := Pl.id.add (.c c)
  --> l : ∀ (c : ℝ), Pl 1 fun x => x + c
  have r (c) := (Pl.c c).add .id
  --> r : ∀ (c : ℝ), Pl 1 fun x => c + x
  refine bern H (((((l y).add (.c z)).pow 0).mul (cpPl t (l y) (l z) (o (y+z)))).mono (by omega)) (fun e he c hc => ?_) hx
  --> e : ℕ;  he : e < zN;  c : ℕ;  hc : c < zCL
  --> ⊢ 0 ≤ ∑ i ∈ range zN, zB c e i * ((↑i + y + z) ^ 0 * CP t (↑i + y) (↑i + z) (y + z))
  refine bern H (Pl.sum fun i _ => (((((r i).add (.c z)).pow 0).mul (cpPl t (r i) (o (i+z)) (l z))).mono (by omega)).cm (zB c e i)) (fun f hf d hd => ?_) hy
  --> f : ℕ;  hf : f < zN;  d : ℕ;  hd : d < zCL
  --> ⊢ 0 ≤ ∑ i ∈ range zN, zB d f i * ∑ i_1 ∈ range zN, zB c e i_1 * ((↑i_1 + ↑i + z) ^ 0 * CP t (↑i_1 + ↑i) (↑i_1 + z) (↑i + z))
  refine bern H (Pl.sum fun j _ => (Pl.sum fun i _ => ((((r (i+j)).pow 0).mul (cpPl t (o (i+j)) (r i) (r j))).mono (by omega)).cm (zB c e i)).cm (zB d f j)) (fun g hg b hb => ?_) hz
  --> g : ℕ;  hg : g < zN;  b : ℕ;  hb : b < zCL
  --> ⊢ 0 ≤ ∑ i ∈ range zN, zB b g i * ∑ i_1 ∈ range zN, zB d f i_1 * ∑ i_2 ∈ range zN, zB c e i_2 * ((↑i_2 + ↑i_1 + ↑i) ^ 0 * CP t (↑i_2 + ↑i_1) (↑i_2 + ↑i) (↑i_1 + ↑i))
  have := sum_eq_zero_iff.1 (sum_eq_zero_iff.1 (H.2.2.2.2.2.2.1 e he c hc t t4 f hf d hd) g (mem_range.2 hg)) b (mem_range.2 hb)
  --> this : (if 0 ≤ ∑ k ∈ range zN, zB b g k * (fun k => ∑ j ∈ range zN, zB d f j * zV1 e c t j k) k then 0 else 1) = 0
  by_contra n
  --> n : ¬0 ≤ ∑ i ∈ range zN, zB b g i * ∑ i_1 ∈ range zN, zB d f i_1 * ∑ i_2 ∈ range zN, zB c e i_2 * ((↑i_2 + ↑i_1 + ↑i) ^ 0 * CP t (↑i_2 + ↑i_1) (↑i_2 + ↑i) (↑i_1 + ↑i))
  --> ⊢ False
  rw [if_neg] at this
  --> this : 1 = 0
  · omega
  --> ⊢ ¬0 ≤ ∑ k ∈ range zN, zB b g k * (fun k => ∑ j ∈ range zN, zB d f j * zV1 e c t j k) k
  simpa only [zV1,zV,zC3,zC2,zC1,CP,Nat.cast_add] using n
omit H
inductive LX | bad (e:Ex) | pr (o l r:ℕ) | add (a b:LX) | mul (a b:LX)
noncomputable def prv (R:ℕ→ℝ) (o l r:ℕ) : ℝ := if o=0 then l/r else if o=1 then -l/r else if o=2 then R l else if o=3 then (R l)⁻¹ else if o=4 then (1+R l)⁻¹ else
  ∑ m∈range (zln l),zco l m*∏ s∈range 3,(zex l m s:ℝ)^(r/4^(s+3)%4)*((1+R (r/4^s%4))⁻¹)^zex l m s
noncomputable def LX.v (x:X) (R:ℕ→ℝ) : LX→ℝ | .bad e => ev e x | .pr o l r => prv R o l r | .add a b => a.v x R+b.v x R | .mul a b => a.v x R*b.v x R
def frc (n:ℕ) (f:ℕ→Bool) : Bool := match n with | 0 => f 0 | k+1 => f (Nat.succ k)
lemma frce (n f) : frc n f=f n := by cases n <;> rfl
def mt (c:ℕ→ℕ) : LX→ℕ→Bool
  | .bad _,_ => false
  | .pr o l r,n => frc n fun n => frc (c n) fun k => Nat.beq (k%8) o && Nat.beq (k/8%1073741824) l && Nat.beq (k/8/1073741824) r && (Nat.ble o 2 || Nat.beq o 7 || Nat.ble o 4 && Nat.ble l 2)
  | .add a b,n => frc n fun n => frc (c n) fun k => Nat.beq (k%8) 5 && mt c a (k/8%1073741824) && mt c b (k/8/1073741824)
  | .mul a b,n => frc n fun n => frc (c n) fun k => Nat.beq (k%8) 6 && mt c a (k/8%1073741824) && mt c b (k/8/1073741824)
noncomputable def Den (x y z:ℝ) (n:ℕ) := zS n*∏ k∈range 7,zF x y z k^zde n k
include H in
lemma mtv {c:ℕ→ℕ} (hc:∀ n<zNN,c n=zcode n) (p:X) {x y z:ℝ} (hx:0<x) (hy:0<y) (hz:0<z) (e:LX) (h:In t n) (m:mt c e n) : tv x y z n=Den x y z n*e.v p (zR x y z) := by
  have R0 (v) : 0 ≤ zR x y z v := by unfold zR; /-> ⊢ 0 ≤ if v = 0 then x else if v = 1 then y else if v = 2 then z else 0 -/ split_ifs <;> positivity
  have e1 (n) : zcode n%8=zop n := rfl
  have e2 (n) : zcode n/8%1073741824=zl n := rfl
  have e3 (n) : zcode n/8/1073741824=zr n := rfl
  induction e generalizing n <;> simp only [mt,frce,hc n (inN H h),e1,e2,e3,Bool.and_eq_true,Bool.or_eq_true,Nat.beq_eq,Nat.ble_eq,Bool.false_eq_true] at m
  --> m : ((zop n = o✝ ∧ zl n = l✝) ∧ zr n = r✝) ∧ ((o✝ ≤ 2 ∨ o✝ = 7) ∨ o✝ ≤ 4 ∧ l✝ ≤ 2)
  --> ⊢ tv x y z n = Den x y z n * LX.v p (zR x y z) (LX.pr o✝ l✝ r✝)
  all_goals
    obtain ⟨s0,s,d,-,ex⟩ := H.1 n (inN H h)
    have D : Den x y z n=zS n*∏ k∈range 7,zF x y z k^zde0 n k := congrArg _ (prod_congr rfl fun k hk => by rw [d k (mem_range.1 hk)])
    rw [tv]
  --> s0 : 0 < zS n
  --> s : zop n = 5 ∨ zS n = if zop n < 2 then ↑(zr n) else if zop n = 6 then zS (zl n) * zS (zr n) else 1
  --> d : ∀ k < 7, zde n k = zde0 n k
  --> ex : zop n < 7 ∨ ∀ m < zln (zl n), ∀ s < 3, zex (zl n) m s ≤ zdg (zl n) s
  --> D : Den x y z n = zS n * ∏ k ∈ range 7, zF x y z k ^ zde0 n k
  --> ⊢ zStep x y z n (if zl n < n then tv x y z (zl n) else 0) (if zr n < n then tv x y z (zr n) else 0) = …
  case pr o l r =>
    --> o l r : ℕ;  m : ((zop n = o ∧ zl n = l) ∧ zr n = r) ∧ ((o ≤ 2 ∨ o = 7) ∨ o ≤ 4 ∧ l ≤ 2)
    --> ⊢ … = Den x y z n * LX.v p (zR x y z) (LX.pr o l r)
    obtain ⟨⟨⟨rfl,rfl⟩,rfl⟩,b⟩ := m
    --> b : (zop n ≤ 2 ∨ zop n = 7) ∨ zop n ≤ 4 ∧ zl n ≤ 2
    --> ⊢ … = Den x y z n * LX.v p (zR x y z) (LX.pr (zop n) (zl n) (zr n))
    have s := s.resolve_left (by omega)
    --> s : zS n = if zop n < 2 then ↑(zr n) else if zop n = 6 then zS (zl n) * zS (zr n) else 1
    rw [D]; rw [s] at s0 ⊢
    --> s0 : 0 < if zop n < 2 then ↑(zr n) else if zop n = 6 then zS (zl n) * zS (zr n) else 1
    --> ⊢ … = ((if zop n < 2 then ↑(zr n) else if zop n = 6 then zS (zl n) * zS (zr n) else 1) * ∏ k ∈ range 7, zF x y z k ^ zde0 n k) * …
    rcases ops n with o|o|o|o|o|o|o|o <;> try omega
    --> o : zop n = 0
    all_goals simp only [zStep,LX.v,prv,zde0,o,Nat.reduceEqDiff,Nat.reduceLT,if_true,if_false] at s0 ⊢
    --> s0 : 0 < ↑(zr n)  ⊢ ↑(zl n) = (↑(zr n) * ∏ x_1 ∈ range 7, zF x y z x_1 ^ 0) * (↑(zl n) / ↑(zr n))
    · simp; /-> ⊢ ↑(zl n) = ↑(zr n) * (↑(zl n) / ↑(zr n)) -/ field_simp
    --> o : zop n = 1;  s0 : 0 < ↑(zr n)
    --> ⊢ -↑(zl n) = (↑(zr n) * ∏ x_1 ∈ range 7, zF x y z x_1 ^ 0) * (-↑(zl n) / ↑(zr n))
    · simp; /-> ⊢ -↑(zl n) = ↑(zr n) * (-↑(zl n) / ↑(zr n)) -/ field_simp
    --> o : zop n = 2;  s0 : 0 < 1
    --> ⊢ zR x y z (zl n) = (1 * ∏ x_1 ∈ range 7, zF x y z x_1 ^ 0) * zR x y z (zl n)
    · simp
    --> o : zop n = 3;  s0 : 0 < 1
    --> ⊢ 1 = (1 * ∏ x_1 ∈ range 7, zF x y z x_1 ^ if x_1 = zl n then 1 else 0) * (zR x y z (zl n))⁻¹
    · have : zl n ≤ 2 := by omega
      generalize zl n=l at this; /-> this : l ≤ 2  ⊢ 1 = (1 * ∏ x_1 ∈ range 7, zF x y z x_1 ^ if x_1 = l then 1 else 0) * (zR x y z l)⁻¹ -/ interval_cases l <;> simp [zF,zR] <;> field_simp
    --> o : zop n = 4;  s0 : 0 < 1
    --> ⊢ 1 = (1 * ∏ x_1 ∈ range 7, zF x y z x_1 ^ if x_1 = zl n + 3 then 1 else 0) * (1 + zR x y z (zl n))⁻¹
    · have : zl n ≤ 2 := by omega
      generalize zl n=l at this; /-> this : l ≤ 2  ⊢ 1 = (1 * ∏ x_1 ∈ range 7, zF x y z x_1 ^ if x_1 = l + 3 then 1 else 0) * (1 + zR x y z l)⁻¹ -/ interval_cases l <;> simp [zF,zR] <;> field_simp
    --> o : zop n = 7;  s0 : 0 < 1
    --> ⊢ zLf x y z n = (1 * ∏ x_1 ∈ range 7, zF x y z x_1 ^ ∑ s ∈ range 3, if x_1 = zq n s + 3 then zdg (zl n) s else 0) * ∑ m ∈ range (zln (zl n)), zco (zl n) m * ∏ s ∈ range 3, ↑(zex (zl n) m s) ^ (zr n / 4 ^ (s + 3) % 4) * (1 + zR x y z (zr n / 4 ^ s % 4))⁻¹ ^ zex (zl n) m s
    simp only [←prod_pow_eq_pow_sum,one_mul,zLf,mul_sum]; rw [prod_comm]
    --> ⊢ ∑ m ∈ range (zln (zl n)), zco (zl n) m * ∏ s ∈ range 3, ↑(zex (zl n) m s ^ zq n (s + 3)) * (1 + zR x y z (zq n s)) ^ (zdg (zl n) s - zex (zl n) m s) = ∑ i ∈ range (zln (zl n)), (∏ y_1 ∈ range 3, ∏ x_1 ∈ range 7, zF x y z x_1 ^ if x_1 = zq n y_1 + 3 then zdg (zl n) y_1 else 0) * (zco (zl n) i * ∏ s ∈ range 3, ↑(zex (zl n) i s) ^ (zr n / 4 ^ (s + 3) % 4) * (1 + zR x y z (zr n / 4 ^ s % 4))⁻¹ ^ zex (zl n) i s)
    refine sum_congr rfl fun m hm => ?_
    --> m : ℕ;  hm : m ∈ range (zln (zl n))
    --> ⊢ … = … * (zco (zl n) m * ∏ s ∈ range 3, ↑(zex (zl n) m s) ^ (zr n / 4 ^ (s + 3) % 4) * (1 + zR x y z (zr n / 4 ^ s % 4))⁻¹ ^ zex (zl n) m s)
    rw [mul_left_comm,←prod_mul_distrib]; congr 1; refine prod_congr rfl fun s hs => ?_
    --> s : ℕ;  hs : s ∈ range 3
    --> ⊢ … = (∏ x_1 ∈ range 7, zF x y z x_1 ^ if x_1 = zq n s + 3 then zdg (zl n) s else 0) * (… * …)
    have b : zq n s+3<7 := by unfold zq; /-> ⊢ zr n / 4 ^ s % 4 + 3 < 7 -/ omega
    have q (s) : zr n/4^s%4=zq n s := rfl
    have := R0 (zq n s)
    --> this : 0 ≤ zR x y z (zq n s)
    rw [pow_sub₀ _ (by positivity) (ex.resolve_left (by omega) m (mem_range.1 hm) s (mem_range.1 hs))]
    --> ⊢ ↑(zex (zl n) m s ^ zq n (s + 3)) * ((1 + zR x y z (zq n s)) ^ zdg (zl n) s * ((1 + zR x y z (zq n s)) ^ zex (zl n) m s)⁻¹) = …
    simp only [q,pow_ite,pow_zero,prod_ite_eq',mem_range,b,if_true]; simp [zF]; /-> ⊢ ↑(zex (zl n) m s) ^ zq n (s + 3) * … = (1 + zR x y z (zq n s)) ^ zdg (zl n) s * (↑(zex (zl n) m s) ^ zq n (s + 3) * ((1 + zR x y z (zq n s)) ^ zex (zl n) m s)⁻¹) -/ ring
  --> a_ih✝ : ∀ {n : ℕ}, In t n → mt c a✝ n = true → tv x y z n = Den x y z n * LX.v p (zR x y z) a✝
  --> b_ih✝ : ∀ {n : ℕ}, In t n → mt c b✝ n = true → tv x y z n = Den x y z n * LX.v p (zR x y z) b✝
  --> m : (zop n = 5 ∧ mt c a✝ (zl n) = true) ∧ mt c b✝ (zr n) = true;  s0 : 0 < zS n
  --> s : zop n = 5 ∨ zS n = if zop n < 2 then ↑(zr n) else if zop n = 6 then zS (zl n) * zS (zr n) else 1
  --> d : ∀ k < 7, zde n k = zde0 n k
  --> ex : zop n < 7 ∨ ∀ m < zln (zl n), ∀ s < 3, zex (zl n) m s ≤ zdg (zl n) s
  --> D : Den x y z n = zS n * ∏ k ∈ range 7, zF x y z k ^ zde0 n k
  --> ⊢ zStep x y z n (if zl n < n then tv x y z (zl n) else 0) (if zr n < n then tv x y z (zr n) else 0) = Den x y z n * LX.v p (zR x y z) (a✝.add b✝)
  case add a b ia ib =>
    --> a b : LX;  ia : ∀ {n : ℕ}, In t n → mt c a n = true → tv x y z n = Den x y z n * LX.v p (zR x y z) a
    --> ib : ∀ {n : ℕ}, In t n → mt c b n = true → tv x y z n = Den x y z n * LX.v p (zR x y z) b
    --> m : (zop n = 5 ∧ mt c a (zl n) = true) ∧ mt c b (zr n) = true
    --> ⊢ … = Den x y z n * LX.v p (zR x y z) (a.add b)
    obtain ⟨⟨o,a⟩,b⟩ := m; obtain ⟨l,r⟩ := kids H h (.inl o)
    --> ia : ∀ {n : ℕ}, In t n → mt c a✝ n = true → tv x y z n = Den x y z n * LX.v p (zR x y z) a✝
    --> ib : ∀ {n : ℕ}, In t n → mt c b✝ n = true → tv x y z n = Den x y z n * LX.v p (zR x y z) b✝
    --> b : mt c b✝ (zr n) = true;  o : zop n = 5;  a : mt c a✝ (zl n) = true
    --> l : zl n < n ∧ In t (zl n) ∧ zlev (zl n) < zlev n ∧ zlev n ≤ zlast (zl n) + 1
    --> r : zr n < n ∧ In t (zr n) ∧ zlev (zr n) < zlev n ∧ zlev n ≤ zlast (zr n) + 1
    --> ⊢ … = Den x y z n * LX.v p (zR x y z) (a✝.add b✝)
    have k (m) (i:In t m) (e:∀ k<7,zde m k ≤ zde n k) : zM x y z n m*Den x y z m=Den x y z n := by
      unfold zM Den; rw [mul_mul_mul_comm,div_mul_cancel₀ _ (H.1 m (inN H i)).1.ne',←prod_mul_distrib]
      --> ⊢ zS n * ∏ x_1 ∈ range 7, zF x y z x_1 ^ (zde n x_1 - zde m x_1) * zF x y z x_1 ^ zde m x_1 = zS n * ∏ k ∈ range 7, zF x y z k ^ zde n k
      exact congrArg _ (prod_congr rfl fun k hk => pow_sub_mul_pow _ (e k (mem_range.1 hk)))
    simp [zStep,o,l.1,r.1,ia l.2.1 a,ib r.2.1 b,←mul_assoc,k _ l.2.1 (fun k h => by simp [d k h,zde0,o]),k _ r.2.1 (fun k h => by simp [d k h,zde0,o]),LX.v,mul_add]
  --> a_ih✝ : ∀ {n : ℕ}, In t n → mt c a✝ n = true → tv x y z n = Den x y z n * LX.v p (zR x y z) a✝
  --> b_ih✝ : ∀ {n : ℕ}, In t n → mt c b✝ n = true → tv x y z n = Den x y z n * LX.v p (zR x y z) b✝
  --> m : (zop n = 6 ∧ mt c a✝ (zl n) = true) ∧ mt c b✝ (zr n) = true;  s0 : 0 < zS n
  --> s : zop n = 5 ∨ zS n = if zop n < 2 then ↑(zr n) else if zop n = 6 then zS (zl n) * zS (zr n) else 1
  --> d : ∀ k < 7, zde n k = zde0 n k
  --> ex : zop n < 7 ∨ ∀ m < zln (zl n), ∀ s < 3, zex (zl n) m s ≤ zdg (zl n) s
  --> D : Den x y z n = zS n * ∏ k ∈ range 7, zF x y z k ^ zde0 n k
  --> ⊢ zStep x y z n (if zl n < n then tv x y z (zl n) else 0) (if zr n < n then tv x y z (zr n) else 0) = Den x y z n * LX.v p (zR x y z) (a✝.mul b✝)
  case mul a b ia ib =>
    --> a b : LX;  ia : ∀ {n : ℕ}, In t n → mt c a n = true → tv x y z n = Den x y z n * LX.v p (zR x y z) a
    --> ib : ∀ {n : ℕ}, In t n → mt c b n = true → tv x y z n = Den x y z n * LX.v p (zR x y z) b
    --> m : (zop n = 6 ∧ mt c a (zl n) = true) ∧ mt c b (zr n) = true
    --> ⊢ … = Den x y z n * LX.v p (zR x y z) (a.mul b)
    obtain ⟨⟨o,a⟩,b⟩ := m; obtain ⟨l,r⟩ := kids H h (.inr o)
    --> ia : ∀ {n : ℕ}, In t n → mt c a✝ n = true → tv x y z n = Den x y z n * LX.v p (zR x y z) a✝
    --> ib : ∀ {n : ℕ}, In t n → mt c b✝ n = true → tv x y z n = Den x y z n * LX.v p (zR x y z) b✝
    --> b : mt c b✝ (zr n) = true;  o : zop n = 6;  a : mt c a✝ (zl n) = true
    --> l : zl n < n ∧ In t (zl n) ∧ zlev (zl n) < zlev n ∧ zlev n ≤ zlast (zl n) + 1
    --> r : zr n < n ∧ In t (zr n) ∧ zlev (zr n) < zlev n ∧ zlev n ≤ zlast (zr n) + 1
    --> ⊢ … = Den x y z n * LX.v p (zR x y z) (a✝.mul b✝)
    rw [D,s.resolve_left (by omega)]
    --> ⊢ … = ((if zop n < 2 then ↑(zr n) else if zop n = 6 then zS (zl n) * zS (zr n) else 1) * ∏ k ∈ range 7, zF x y z k ^ zde0 n k) * LX.v p (zR x y z) (a✝.mul b✝)
    simp [zStep,o,l.1,r.1,ia l.2.1 a,ib r.2.1 b,LX.v,Den,zde0,pow_add,prod_mul_distrib]; /-> ⊢ (zS (zl n) * ∏ k ∈ range 7, zF x y z k ^ zde (zl n) k) * LX.v p (zR x y z) a✝ * ((zS (zr n) * ∏ k ∈ range 7, zF x y z k ^ zde (zr n) k) * LX.v p (zR x y z) b✝) = zS (zl n) * zS (zr n) * ((∏ k ∈ range 7, zF x y z k ^ zde (zl n) k) * ∏ k ∈ range 7, zF x y z k ^ zde (zr n) k) * (LX.v p (zR x y z) a✝ * LX.v p (zR x y z) b✝) -/ ring
def vr (i j k a b:I) : ℕ := if a=b then 3 else if a=i ∧ b=j ∨ a=j ∧ b=i then 0 else if a=i ∧ b=k ∨ a=k ∧ b=i then 1 else if a=j ∧ b=k ∨ a=k ∧ b=j then 2 else 4
def rs (v:ℕ) := LX.mul (.pr 2 v 0) (.pr 2 v 0)
def loc (v:I→I→ℕ) : Ex→LX
  | .c (.ofNat n) d => .pr 0 n d | .c (.negSucc n) d => .pr 1 (n+1) d
  | .u a b => if v a b<4 then .pr 4 (v a b) 0 else .bad (.u a b)
  | .w a b => if v a b<4 then .mul (.pr 0 1224 1) (.pr 3 (v a b) 0) else .bad (.w a b)
  | .dt a b c d => if v a b<4 ∧ v c d<4 ∧ v a c<4 ∧ v a d<4 ∧ v b c<4 ∧ v b d<4 then
    .mul (.mul (.pr 0 1 2) (.mul (.pr 3 (v a b) 0) (.pr 3 (v c d) 0))) (.add (.add (rs (v a d)) (rs (v b c))) (.mul (.pr 1 1 1) (.add (rs (v a c)) (rs (v b d))))) else .bad (.dt a b c d)
  | .lf n a b c d e f p q r => if v a b<4 ∧ v c d<4 ∧ v e f<4 ∧ p<4 ∧ q<4 ∧ r<4 then .pr 7 n (v a b+4*v c d+16*v e f+64*p+256*q+1024*r) else .bad (.lf n a b c d e f p q r)
  | .add a b => .add (loc v a) (loc v b) | .mul a b => .mul (loc v a) (loc v b)
lemma locv {v:I→I→ℕ} {R:ℕ→ℝ} {x:X} (h:∀ a b,v a b<4 → R (v a b)=1224*‖x a-x b‖) (e:Ex) : (loc v e).v x R=ev e x := by
  induction e with
  --> n : ℤ;  d : ℕ  ⊢ LX.v x R (loc v (Ex.c n d)) = ev (Ex.c n d) x
  | c n d => cases n <;> simp [loc,LX.v,ev,prv]
  --> a b : I  ⊢ LX.v x R (loc v (Ex.u a b)) = ev (Ex.u a b) x
  | u a b => unfold loc; /-> ⊢ LX.v x R (if v a b < 4 then LX.pr 4 (v a b) 0 else LX.bad (Ex.u a b)) = ev (Ex.u a b) x -/ split_ifs with k <;> simp [LX.v,ev,prv,h,k,uu]
  --> a b : I  ⊢ LX.v x R (loc v (Ex.w a b)) = ev (Ex.w a b) x
  | w a b => unfold loc; split_ifs with k <;> simp [LX.v,ev,prv,h,k,w]; /-> k : v a b < 4  ⊢ 1224 * (‖x a - x b‖⁻¹ * 1224⁻¹) = ‖x a - x b‖⁻¹ -/ ring
  | dt a b c d =>
    --> a b c d : I  ⊢ LX.v x R (loc v (Ex.dt a b c d)) = ev (Ex.dt a b c d) x
    unfold loc; split_ifs with k; swap; /-> k : ¬(v a b < 4 ∧ v c d < 4 ∧ v a c < 4 ∧ v a d < 4 ∧ v b c < 4 ∧ v b d < 4)  ⊢ LX.v x R (LX.bad (Ex.dt a b c d)) = ev (Ex.dt a b c d) x -/ rfl
    --> k : v a b < 4 ∧ v c d < 4 ∧ v a c < 4 ∧ v a d < 4 ∧ v b c < 4 ∧ v b d < 4
    --> ⊢ LX.v x R (((LX.pr 0 1 2).mul ((LX.pr 3 (v a b) 0).mul (LX.pr 3 (v c d) 0))).mul (((rs (v a d)).add (rs (v b c))).add ((LX.pr 1 1 1).mul ((rs (v a c)).add (rs (v b d)))))) = ev (Ex.dt a b c d) x
    simp [LX.v,ev,prv,h,k,rs,←sq,mul_pow,nsq,dt,nn,w,Fin.sum_univ_three]; ring
  | lf n a b c d e f p q r =>
    --> n : ℕ;  a b c d e f : I;  p q r : ℕ
    --> ⊢ LX.v x R (loc v (Ex.lf n a b c d e f p q r)) = ev (Ex.lf n a b c d e f p q r) x
    unfold loc; split_ifs with k; swap; /-> k : ¬(v a b < 4 ∧ v c d < 4 ∧ v e f < 4 ∧ p < 4 ∧ q < 4 ∧ r < 4)  ⊢ LX.v x R (LX.bad (Ex.lf n a b c d e f p q r)) = ev (Ex.lf n a b c d e f p q r) x -/ rfl
    --> k : v a b < 4 ∧ v c d < 4 ∧ v e f < 4 ∧ p < 4 ∧ q < 4 ∧ r < 4
    --> ⊢ LX.v x R (LX.pr 7 n (v a b + 4 * v c d + 16 * v e f + 64 * p + 256 * q + 1024 * r)) = ev (Ex.lf n a b c d e f p q r) x
    generalize hm : v a b+4*v c d+16*v e f+64*p+256*q+1024*r=m
    --> m : ℕ;  hm : v a b + 4 * v c d + 16 * v e f + 64 * p + 256 * q + 1024 * r = m
    --> ⊢ LX.v x R (LX.pr 7 n m) = ev (Ex.lf n a b c d e f p q r) x
    have : m%4=v a b ∧ m/4%4=v c d ∧ m/16%4=v e f ∧ m/64%4=p ∧ m/256%4=q ∧ m/1024%4=r := by omega
    simp [LX.v,ev,prv,prod_range_succ,this,h,k,uu]; congr! 1; ring
  --> a b : Ex;  h : LX.v x R (loc v a) = ev a x;  k : LX.v x R (loc v b) = ev b x
  --> ⊢ LX.v x R (loc v (a.add b)) = ev (a.add b) x
  | add a b h k => simp [loc,LX.v,ev,h,k]
  --> a b : Ex;  h : LX.v x R (loc v a) = ev a x;  k : LX.v x R (loc v b) = ev b x
  --> ⊢ LX.v x R (loc v (a.mul b)) = ev (a.mul b) x
  | mul a b h k => simp [loc,LX.v,ev,h,k]
def chk (c:ℕ→ℕ) (L:List ℕ) (i j k:I) (e:Ex) := decide (i≠j ∧ i≠k ∧ j≠k) && L.any (mt c (loc (vr i j k) e))
include H in
lemma chkNN {c L} (hc:∀ n<zNN,c n=zcode n) (hL:∀ n∈L,∃ t<zNR,zroot t=n) {i j k e} (h:chk c L i j k e) : NN e := by
  simp only [chk,Bool.and_eq_true,decide_eq_true_eq,List.any_eq_true] at h
  --> h : (i ≠ j ∧ i ≠ k ∧ j ≠ k) ∧ ∃ x ∈ L, mt c (loc (vr i j k) e) x = true
  obtain ⟨⟨a,b,d⟩,n,l,m⟩ := h; obtain ⟨t,ht,rfl⟩ := hL n l
  --> a : i ≠ j;  b : i ≠ k;  d : j ≠ k;  t : ℕ;  ht : t < zNR;  l : zroot t ∈ L
  --> m : mt c (loc (vr i j k) e) (zroot t) = true
  intro x hx
  --> x : X;  hx : Ap x  ⊢ 0 ≤ ev e x
  have r {i j} (e:i≠j) : 0<1224*‖x i-x j‖ := mul_pos (by norm_num) (hx.pos e)
  have v := mtv H hc x (r a) (r b) (r d) _ (rootIn H ht) m
  --> v : tv (1224 * ‖x i - x j‖) (1224 * ‖x i - x k‖) (1224 * ‖x j - x k‖) (zroot t) = Den (1224 * ‖x i - x j‖) (1224 * ‖x i - x k‖) (1224 * ‖x j - x k‖) (zroot t) * LX.v x (zR (1224 * ‖x i - x j‖) (1224 * ‖x i - x k‖) (1224 * ‖x j - x k‖)) (loc (vr i j k) e)
  rw [locv (fun a b => by
    --> a b : I
    --> ⊢ vr i j k a b < 4 → zR (1224 * ‖x i - x j‖) (1224 * ‖x i - x k‖) (1224 * ‖x j - x k‖) (vr i j k a b) = 1224 * ‖x a - x b‖
    unfold vr; split_ifs with e e e e
    --> m : mt c (loc (vr i j k) e✝) (zroot t) = true;  v : … = … * LX.v x … (loc (vr i j k) e✝);  e : a = b
    --> ⊢ 3 < 4 → zR (1224 * ‖x i - x j‖) (1224 * ‖x i - x k‖) (1224 * ‖x j - x k‖) 3 = 1224 * ‖x a - x b‖
    · simp [zR,e]
    --> m : mt c (loc (vr i j k) e✝¹) (zroot t) = true;  v : … = … * LX.v x … (loc (vr i j k) e✝¹)
    --> e✝ : ¬a = b;  e : a = i ∧ b = j ∨ a = j ∧ b = i
    --> ⊢ 0 < 4 → zR (1224 * ‖x i - x j‖) (1224 * ‖x i - x k‖) (1224 * ‖x j - x k‖) 0 = 1224 * ‖x a - x b‖
    iterate 3 rcases e with e|e <;> simp [zR,e.1,e.2,norm_sub_rev]
    --> m : mt c (loc (vr i j k) e✝³) (zroot t) = true;  v : … = … * LX.v x … (loc (vr i j k) e✝³)
    --> e✝² : ¬a = b;  e✝¹ : ¬(a = i ∧ b = j ∨ a = j ∧ b = i);  e✝ : ¬(a = i ∧ b = k ∨ a = k ∧ b = i)
    --> e : ¬(a = j ∧ b = k ∨ a = k ∧ b = j)
    --> ⊢ 4 < 4 → zR (1224 * ‖x i - x j‖) (1224 * ‖x i - x k‖) (1224 * ‖x j - x k‖) 4 = 1224 * ‖x a - x b‖
    simp),tvC H ht] at v
  --> v : (1224 * ‖x i - x j‖) ^ zst t 0 * (1224 * ‖x i - x k‖) ^ zst t 1 * (1224 * ‖x j - x k‖) ^ zst t 2 * CP t (1224 * ‖x i - x j‖) (1224 * ‖x i - x k‖) (1224 * ‖x j - x k‖) = … * ev e x
  have tr (i j k:I) : 0 ≤ 612*(‖x i-x j‖+‖x j-x k‖-‖x i-x k‖) := by linarith [norm_sub_le_norm_sub_add_norm_sub (x i) (x j) (x k)]
  have p : 0 ≤ CP t (1224*‖x i-x j‖) (1224*‖x i-x k‖) (1224*‖x j-x k‖) := by
    refine (cpPos H ht (tr j i k) (tr i j k) (tr i k j) (by rw [norm_sub_rev (x j) (x i),norm_sub_rev (x k) (x j)]; linarith [r a,r b,r d])).trans_eq ?_
    --> ⊢ CP t (612 * (‖x j - x i‖ + ‖x i - x k‖ - ‖x j - x k‖) + 612 * (‖x i - x j‖ + ‖x j - x k‖ - ‖x i - x k‖)) (612 * (‖x j - x i‖ + ‖x i - x k‖ - ‖x j - x k‖) + 612 * (‖x i - x k‖ + ‖x k - x j‖ - ‖x i - x j‖)) (612 * (‖x i - x j‖ + ‖x j - x k‖ - ‖x i - x k‖) + 612 * (‖x i - x k‖ + ‖x k - x j‖ - ‖x i - x j‖)) = …
    rw [norm_sub_rev (x j) (x i),norm_sub_rev (x k) (x j)]; /-> ⊢ CP t (612 * (‖x i - x j‖ + ‖x i - x k‖ - ‖x j - x k‖) + …) (612 * (‖x i - x j‖ + ‖x i - x k‖ - ‖x j - x k‖) + 612 * (‖x i - x k‖ + ‖x j - x k‖ - ‖x i - x j‖)) (… + 612 * (‖x i - x k‖ + ‖x j - x k‖ - ‖x i - x j‖)) = … -/ congr 1 <;> ring
  refine nonneg_of_mul_nonneg_right (le_of_le_of_eq (by positivity) v) (mul_pos (H.1 _ (inN H (rootIn H ht))).1 (prod_pos fun n _ => pow_pos ?_ _))
  --> n : ℕ;  x✝ : n ∈ range 7  ⊢ 0 < zF (1224 * ‖x i - x j‖) (1224 * ‖x i - x k‖) (1224 * ‖x j - x k‖) n
  have := hx.pos a; have := hx.pos b; have := hx.pos d
  --> this✝¹ : 0 < ‖x i - x j‖;  this✝ : 0 < ‖x i - x k‖;  this : 0 < ‖x j - x k‖
  unfold zF zR; /-> ⊢ 0 < if n < 3 then if n = 0 then 1224 * ‖x i - x j‖ else if n = 1 then 1224 * ‖x i - x k‖ else if n = 2 then 1224 * ‖x j - x k‖ else 0 else 1 + if n - 3 = 0 then 1224 * ‖x i - x j‖ else if n - 3 = 1 then 1224 * ‖x i - x k‖ else if n - 3 = 2 then 1224 * ‖x j - x k‖ else 0 -/ split_ifs <;> first | positivity | omega
lemma digit {B:ℕ} (k:ℕ) (f:ℕ→ℕ) (h:∀ i<k,f i<B) (i) (hi:i<k) : (∑ j∈range k,f j*B^j)/B^i%B=f i := by
  induction k generalizing f i with
  --> h : ∀ i < 0, f i < B;  hi : i < 0  ⊢ (∑ j ∈ range 0, f j * B ^ j) / B ^ i % B = f i
  | zero => omega
  | succ k ih =>
    --> ih : ∀ (f : ℕ → ℕ), (∀ i < k, f i < B) → ∀ i < k, (∑ j ∈ range k, f j * B ^ j) / B ^ i % B = f i
    --> h : ∀ i < k + 1, f i < B;  hi : i < k + 1  ⊢ (∑ j ∈ range (k + 1), f j * B ^ j) / B ^ i % B = f i
    have b := h 0 (by omega)
    --> b : f 0 < B
    have : ∑ j∈range (k+1),f j*B^j=f 0+(∑ j∈range k,f (j+1)*B^j)*B := by simp [sum_range_succ',sum_mul,pow_succ,mul_assoc]; /-> ⊢ ∑ x ∈ range k, f (x + 1) * (B ^ x * B) + f 0 = f 0 + ∑ x ∈ range k, f (x + 1) * (B ^ x * B) -/ ring
    rw [this]; rcases i with _|i
    --> hi : 0 < k + 1  ⊢ (f 0 + (∑ j ∈ range k, f (j + 1) * B ^ j) * B) / B ^ 0 % B = f 0
    · simp [Nat.mod_eq_of_lt b]
    --> hi : i + 1 < k + 1  ⊢ (f 0 + (∑ j ∈ range k, f (j + 1) * B ^ j) * B) / B ^ (i + 1) % B = f (i + 1)
    rw [pow_succ',←Nat.div_div_eq_div_mul,Nat.add_mul_div_right _ _ (by omega),Nat.div_eq_of_lt b,zero_add]
    --> ⊢ (∑ j ∈ range k, f (j + 1) * B ^ j) / B ^ i % B = f (i + 1)
    exact ih _ (fun j _ => h _ (by omega)) i (by omega)
end Z
end

-- Module M
def M.Facts : Prop :=
  ((Numerics.«zNN» ≤ (8400 : ℕ)) ∧ ((Numerics.«zNR» = (47 : ℕ)) ∧ (∀ «t» : ℕ, «t» < (47 : ℕ) → ((Numerics.«zroot» «t») = (Numerics.«zrt» «t»))))) ∧
  (∀ «c» : ℕ, «c» < (84 : ℕ) → ((∀ «j» : ℕ, «j» < (100 : ℕ) → ((Numerics.«zcode» (((100 : ℕ) * «c») + «j»)) < (9223372036854775808 : ℕ))) ∧ ((∑ «j» ∈ Finset.range (100 : ℕ), (((Nat.cast (Numerics.«zcode» (((100 : ℕ) * «c») + «j»)) : ℝ)) * (((9223372036854775808 : ℝ)) ^ «j»))) = (Numerics.«zlit» «c»)))) ∧
  True
section
namespace Z
open Numerics
set_option maxRecDepth 100000
def lit (c:ℕ) : ℕ := (bif Nat.blt c 42 then (bif Nat.blt c 21 then (bif Nat.blt c 10 then (bif Nat.blt c 5 then (bif Nat.blt c 2 then (bif N… (a table of numbers)
def cd (n:ℕ) := lit (n/100)/9223372036854775808^(n%100)%9223372036854775808
lemma cde (h:M.Facts) (n) (hn:n<zNN) : cd n=zcode n := by
  obtain ⟨a,b⟩ := h.2.1 (n/100) (by have := h.1.1; /-> this : zNN ≤ 8400  ⊢ n / 100 < 84 -/ omega)
  --> a : ∀ j < 100, zcode (100 * (n / 100) + j) < 9223372036854775808
  --> b : ∑ j ∈ Finset.range 100, ↑(zcode (100 * (n / 100) + j)) * 9223372036854775808 ^ j = zlit (n / 100)
  have l (c) : zlit c=(lit c:ℝ) := by simp only [zlit,lit,Bool.cond_eq_ite,Nat.blt_eq,Nat.cast_ite,Nat.cast_ofNat]
  have e : ∑ j∈Finset.range 100,zcode (100*(n/100)+j)*9223372036854775808^j=lit (n/100) := by rw [l] at b; /-> b : ∑ j ∈ Finset.range 100, ↑(zcode (100 * (n / 100) + j)) * 9223372036854775808 ^ j = ↑(lit (n / 100)) -/ exact_mod_cast b
  rw [cd,←e,digit 100 _ a _ (by omega),Nat.div_add_mod]
lemma ck (H:D.Facts) (h:M.Facts) {L:List ℕ} {i j k e} (c:chk cd (L.map zrt) i j k e) (l:∀ t∈L,t<47) : NN e :=
  chkNN H (cde h) (List.forall_mem_map.2 fun t m => ⟨t,h.1.2.1 ▸ l t m,h.1.2.2 t (l t m)⟩) c
lemma sd0 : Sides fun i j e => chk cd ((List.range 47).map zrt) i j (sp i j 0) e := by
  refine ⟨?_,?_,?_⟩ <;> decide +kernel
lemma sd (H:D.Facts) (h:M.Facts) : Sides fun _ _ => NN := by
  have f {i j k e} (c:chk cd ((List.range 47).map zrt) i j k e) := ck H h c fun _ => List.mem_range.1
  --> f : ∀ {i j k : I} {e : Ex}, chk cd (List.map zrt (List.range 47)) i j k e = true → NN e
  refine ⟨fun j i e => ?_,fun i => ?_,f sd0.2.2⟩
  --> j i : I;  e : i < j
  --> ⊢ (∀ a ∈ sideP i j, (fun x x_1 => NN) i j a) ∧ (∀ (m : Fin 3), (fun x x_1 => NN) i j (L1 4 i j (sp i j m))) ∧ (∀ (m : Fin 3), (fun x x_1 => NN) i j (L1 8 i j (sp i j m))) ∧ (fun x x_1 => NN) i j (L0 2 i j 0)
  · obtain ⟨a,b,c,d⟩ := sd0.1 j i e; exact ⟨fun x y => f (a x y),fun m => f (b m),fun m => f (c m),f d⟩
  --> i : I
  --> ⊢ (fun x x_1 => NN) 0 1 (sideC i) ∧ (fun x x_1 => NN) 0 1 (L0 1 i 0 0) ∧ ∀ (m : Fin 6), (fun x x_1 => NN) 0 1 (L0 13 i (o1 i m) (o2 i m))
  · obtain ⟨a,b,c⟩ := sd0.2.1 i; /-> a : chk cd (List.map zrt (List.range 47)) 0 1 (sp 0 1 0) (sideC i) = true;  b : chk cd (List.map zrt (List.range 47)) 0 1 (sp 0 1 0) (L0 1 i 0 0) = true;  c : ∀ (m : Fin 6), (fun i j e => chk cd (List.map zrt (List.range 47)) i j (sp i j 0) e = true) 0 1 (L0 13 i (o1 i m) (o2 i m)) -/ exact ⟨f a,f b,fun m => f (c m)⟩
lemma t012 : chk cd ([0].map zrt) 0 1 2 (tri 0 1 2) := by decide +kernel
lemma t013 : chk cd ([0].map zrt) 0 1 3 (tri 0 1 3) := by decide +kernel
lemma t014 : chk cd ([0].map zrt) 0 1 4 (tri 0 1 4) := by decide +kernel
lemma t023 : chk cd ([1].map zrt) 0 2 3 (tri 0 2 3) := by decide +kernel
lemma t024 : chk cd ([1].map zrt) 0 2 4 (tri 0 2 4) := by decide +kernel
lemma t034 : chk cd ([1].map zrt) 0 3 4 (tri 0 3 4) := by decide +kernel
lemma t123 : chk cd ([2].map zrt) 1 2 3 (tri 1 2 3) := by decide +kernel
lemma t124 : chk cd ([2].map zrt) 1 2 4 (tri 1 2 4) := by decide +kernel
lemma t134 : chk cd ([2].map zrt) 1 3 4 (tri 1 3 4) := by decide +kernel
lemma t234 : chk cd ([3].map zrt) 2 3 4 (tri 2 3 4) := by decide +kernel
lemma trs (H:D.Facts) (h:M.Facts) (i j k:I) (a:i<j) (b:j<k) : NN (tri i j k) := by
  have e : (i=0 ∧ j=1 ∧ k=2) ∨ (i=0 ∧ j=1 ∧ k=3) ∨ (i=0 ∧ j=1 ∧ k=4) ∨ (i=0 ∧ j=2 ∧ k=3) ∨ (i=0 ∧ j=2 ∧ k=4) ∨ (i=0 ∧ j=3 ∧ k=4) ∨ (i=1 ∧ j=2 ∧ k=3) ∨ (i=1 ∧ j=2 ∧ k=4) ∨ (i=1 ∧ j=3 ∧ k=4) ∨ (i=2 ∧ j=3 ∧ k=4) := by clear H h; fin_cases i <;> fin_cases j <;> fin_cases k <;> simp at a b ⊢
  rcases e with ⟨rfl,rfl,rfl⟩|⟨rfl,rfl,rfl⟩|⟨rfl,rfl,rfl⟩|⟨rfl,rfl,rfl⟩|⟨rfl,rfl,rfl⟩|⟨rfl,rfl,rfl⟩|⟨rfl,rfl,rfl⟩|⟨rfl,rfl,rfl⟩|⟨rfl,rfl,rfl⟩|⟨rfl,rfl,rfl⟩
  --> a : 0 < 1;  b : 1 < 2  ⊢ NN (tri 0 1 2)
  exacts [ck H h t012 (by decide),ck H h t013 (by decide),ck H h t014 (by decide),ck H h t023 (by decide),ck H h t024 (by decide),ck H h t034 (by decide),ck H h t123 (by decide),ck H h t124 (by decide),ck H h t134 (by decide),ck H h t234 (by decide)]
end Z
end

-- Module Main
def Main.Facts : Prop :=
  ((((3 : ℝ) * (((Numerics.«zco» (896 : ℕ) (0 : ℕ)) + (Numerics.«zco» (899 : ℕ) (0 : ℕ))) + (Numerics.«zco» (908 : ℕ) (0 : ℕ)))) + (Numerics.«zco» (917 : ℕ) (0 : ℕ))) < ((((3 : ℝ) * ((((1 : ℝ) / (1836.15267 : ℝ)) + ((1 : ℝ) / (3670.48297 : ℝ))) ^ (2 : ℕ))) * (Numerics.«zco» (69 : ℕ) (0 : ℕ))) * ((((2 : ℝ) * Real.pi) * (1637997447 : ℝ)) - (1 : ℝ)))) ∧
  (((Numerics.«zln» (896 : ℕ)) = (1 : ℕ)) ∧ (((Numerics.«zln» (899 : ℕ)) = (1 : ℕ)) ∧ (((Numerics.«zln» (908 : ℕ)) = (1 : ℕ)) ∧ (((Numerics.«zln» (917 : ℕ)) = (1 : ℕ)) ∧ ((Numerics.«zln» (69 : ℕ)) = (1 : ℕ)))))) ∧
  True
theorem Facts.D (h : _root_.Facts) : D.Facts :=
  ⟨h.1, h.2.1, h.2.2.1, h.2.2.2.1, h.2.2.2.2.1, h.2.2.2.2.2.1, h.2.2.2.2.2.2.1, trivial⟩
theorem Facts.M (h : _root_.Facts) : M.Facts :=
  ⟨h.2.2.2.2.2.2.2.1, h.2.2.2.2.2.2.2.2.1, trivial⟩
theorem Facts.Main (h : _root_.Facts) : Main.Facts :=
  ⟨h.2.2.2.2.2.2.2.2.2.1, h.2.2.2.2.2.2.2.2.2.2.1, trivial⟩
section
open Z in
lemma zfin (H:D.Facts) (h:M.Facts) (k:Main.Facts) : 0 ≤ quantity ∧ quantity ≤ 1637997447 := by
  obtain ⟨S⟩ := exSeq
  --> S : Z.Seq
  refine finish S (good S (sd H h) (trs H h) ?_)
  --> ⊢ ev CE 0 < 3 * (mi 1 + mi 2) ^ 2 * l0 2 1 2 0 * (2 * Real.pi * 1637997447 - 1)
  obtain ⟨a,b⟩ := k
  --> a : 3 * (Numerics.zco 896 0 + Numerics.zco 899 0 + Numerics.zco 908 0) + Numerics.zco 917 0 < 3 * (1 / 1836.15267 + 1 / 3670.48297) ^ 2 * Numerics.zco 69 0 * (2 * Real.pi * 1637997447 - 1)
  --> b : (Numerics.zln 896 = 1 ∧ Numerics.zln 899 = 1 ∧ Numerics.zln 908 = 1 ∧ Numerics.zln 917 = 1 ∧ Numerics.zln 69 = 1) ∧ True
  simp only [CE,eva,evm,evi,ev0]
  --> ⊢ ↑3 * (l0 33 0 1 2 + l0 33 0 2 2 + l0 33 1 2 2) + l0 33 2 2 2 < …
  simpa [l0,L0,ev,idx,ty,uu,b,mi,particles,moving] using a

theorem main : Facts → Claim (0) ∧ ¬Claim (1637997447.1) :=
  fun h => ⟨(zfin h.D h.M h.Main).1,fun c => absurd (le_trans c (zfin h.D h.M h.Main).2) (by norm_num)⟩
end
```
